# Critical point of an anisotropic Ising model in three dimensions: bounds proved in Lean

## Problem

The ferromagnetic Ising model on Z³ has nearest-neighbour couplings 1, 3/4 and 1/2 along the three axes, and no field. A configuration σ of spins ±1 has weight exp(β Σ J σ(x) σ(y)), summed over the bonds. The number is the critical inverse temperature: the infimum of the β at which the spontaneous magnetisation is positive. It is less than 1.

## Result

The exact value is between 0.2970533 and 0.3041468. The gap is 2.3% of its size.

## The claim in Lean 4

```lean
import Mathlib

namespace Problem

noncomputable section

abbrev Site := Fin 3 → ℤ

def box (n : ℕ) : Finset Site := Fintype.piFinset fun _ => Finset.Icc (-(n : ℤ)) n

def coupling : Fin 3 → ℝ := ![1, 3 / 4, 1 / 2]

/-- A configuration is given by its set `S` of minus spins. -/
def spin (S : Finset Site) (x : Site) : ℝ := if x ∈ S then -1 else 1

/-- The sum includes every bond that touches `box n`. -/
def weight (β : ℝ) (n : ℕ) (S : Finset Site) : ℝ :=
  Real.exp (β * ∑ x ∈ box (n + 1), ∑ i : Fin 3, coupling i * spin S x * spin S (x + Pi.single i 1))

/-- The mean spin at the origin, when all spins outside `box n` are plus. -/
def magnetisation (β : ℝ) (n : ℕ) : ℝ :=
  (∑ S ∈ (box n).powerset, spin S 0 * weight β n S) / ∑ S ∈ (box n).powerset, weight β n S

def Ordered (β : ℝ) : Prop := ∃ c : ℝ, 0 < c ∧ ∀ n, c ≤ magnetisation β n

end

end Problem

noncomputable def value : ℝ :=
  sInf (insert 1 {β : ℝ | 0 ≤ β ∧ Problem.Ordered β})

def Lower (b : ℝ) : Prop := b ≤ value

def Upper (b : ℝ) : Prop := value ≤ b
```

## Numerical facts for the lower bound

These assertions were checked in ball arithmetic. The proof assumes them, as the proposition `Facts` about exact real numbers, with their definitions in the namespace `Numerics`. A body of `...` stands for an array in the certificate.

```python
def isUp() -> Nat: ...
def tNum(i: Nat) -> Nat: ...
def tt(i: Nat) -> Real:
    return tNum(i) / 1073741824
assert all(1 / 7 <= tt(i) and tt(i) <= 1 / 3 for i in range(3))

# Part 1: linear inequalities for the two-point function, from its spectral representation along each axis.
# Kernels 0..4 have finite range, 5 is a bump at zero momentum, 6..sN-1 are Poisson kernels, and sN is the mass.
def sN() -> Nat: ...
def sM() -> Nat: ...
def sNC() -> Nat: ...
def sC(a: Nat, i: Nat) -> Real: ...
def sW(a: Nat) -> Real: ...
def sRho(a: Nat, i: Nat) -> Real: ...
def sPt(i: Nat) -> Real: ...
def sF(c: Nat, i: Nat, x: Nat, y: Nat, z: Nat) -> Real: ...
def sMs(c: Nat, i: Nat, y: Nat, z: Nat) -> Real: ...
def sR(c: Nat, x: Nat, y: Nat, z: Nat) -> Real: ...
def sRb(c: Nat) -> Real: ...
def sRe(a: Nat) -> Real:
    return 1 - 1 / sM() if a == 5 else sRho(a, 0)
def sIm(a: Nat) -> Real:
    return 0 if a == 5 else sRho(a, 1)
@table(sN() + 1)
def sAbs(a: Nat) -> Real:
    return 1 if a == sN() else sRe(a) * sRe(a) + sIm(a) * sIm(a)
@table(sN() + 1, 5)
def sU(a: Nat, x: Nat) -> Real:
    return sum(sC(a, i) * sC(a, j) if (i - j) + (j - i) == x else 0 for i in range(5) for j in range(5)) if a < 5 else sW(a) if x == 0 else 0
assert 5 < sN() and sN() < 64 and 0 < sM() and sW(sN()) == 1 and all(sU(0, x) == (1 if x == 0 else 0) for x in range(5)) and all(0 <= sW(a) and sAbs(a) < 1 for a in range(sN()))
@table(1365)
def sL0(i: Nat) -> Real:
    return 0 if i == 0 else sL0((i - 1) // 4) if i % 4 == 1 else sPt(i - 1)
@table(1365)
def sL1(i: Nat) -> Real:
    return 1 if i == 0 else sL1((i - 1) // 4) if i % 4 == 0 else sPt(i)
def sQ(a: Nat, j: Nat, x: Real, y: Real) -> Real:
    return 1 - sAbs(j) * x * y if a == j else x + y if j == sN() else 1 + sAbs(j) * x * y - sRe(j) * (x + y)
sK = 2 * (sN() - 4) + 5
@table(1365, sN() + 1, sN() - 3, sK)
def sP(i: Nat, a: Nat, j: Nat, k: Nat) -> Real:
    return 0 if 2 * j + 5 <= k else sum(sU(a, x) * choose(x, m) * choose(4 - x, k - m) * sL1(i) ** (x - m) * sL0(i) ** m for x in range(5) for m in range(k + 1)) if j == 0 else (
        sQ(a, j + 4, sL1(i), sL1(i)) * sP(i, a, j - 1, k) + 2 * sQ(a, j + 4, sL0(i), sL1(i)) * (0 if k < 1 else sP(i, a, j - 1, k - 1))
        + sQ(a, j + 4, sL0(i), sL0(i)) * (0 if k < 2 else sP(i, a, j - 1, k - 2)))
def floStep(x: Real, k: Nat) -> Nat:
    return k if x < k + 1 else k + 1
def flo(n: Nat, x: Real) -> Nat:
    return 0 if n == 0 else floStep(x, 2 * flo(n - 1, x * 0.5))
def rnd(y: Real) -> Nat:
    return flo(31, 536870912 * (1 + y) + 0.3)
@table(1365, sK)
def sNorm(i: Nat, k: Nat) -> Real:
    return sum(abs(sP(i, a, sN() - 4, k)) for a in range(sN() + 1))
@table(1365 * sK * (sN() + 1))
def sInt(e: Nat) -> Nat:
    p = e // (sN() + 1)
    return rnd(sP(p // sK, e % (sN() + 1), sN() - 4, p % sK) / sNorm(p // sK, p % sK))
@table(1365 * sK)
def sSum(p: Nat) -> Nat:
    return sum(sInt(a + p * (sN() + 1)) for a in range(sN() + 1))
def sTot(c: Nat, x: Nat, y: Nat, z: Nat) -> Real:
    return (sR(c, x, y, z) if x < 5 and y < 5 and z < 5 else 0) + (isUp() * abs(sRb(c)) if x == 5 and y == 5 and z == 5 else 0)
def sLine(c: Nat, i: Nat, a: Nat, y: Nat, z: Nat) -> Real:
    return sF(c, 0, a, y, z) if i == 0 else sF(c, 1, y, a, z) if i == 1 else sTot(c, y, z, a) - sF(c, 0, y, z, a) - sF(c, 1, y, z, a)
def sCo(c: Nat, i: Nat, y: Nat, z: Nat, a: Nat) -> Real:
    return sMs(c, i, y, z) if a == sN() else sLine(c, i, a, y, z) - (1 if a == 0 else 0)
def sOk(c: Nat, i: Nat, y: Nat, z: Nat) -> Nat:
    n = sN() + 1
    @table(n)
    def co(a: Nat) -> Real:
        return sCo(c, i, y, z, a)
    s = sum(abs(co(a)) for a in range(n))
    @table(n)
    def f(a: Nat) -> Nat:
        return rnd(co(a) / s)
    fs = sum(f(a) for a in range(n))
    def bad(q: Nat) -> Nat:
        return sum(0 if 536870912 * (fs + sSum(k + q * sK) + 3) <= sum(f(a) * sInt(a + (k + q * sK) * n) for a in range(n)) + n * 288230376151711744
            or (340 < q and 0 <= sum(co(a) * sP(q, a, sN() - 4, k) for a in range(n))) else 1 for k in range(sK))
    def bad1(q: Nat) -> Nat:
        return 0 if bad(q) == 0 else sum(bad(4 * q + j + 1) for j in range(4))
    def bad2(q: Nat) -> Nat:
        return 0 if bad(q) == 0 else sum(bad1(4 * q + j + 1) for j in range(4))
    def bad3(q: Nat) -> Nat:
        return 0 if bad(q) == 0 else sum(bad2(4 * q + j + 1) for j in range(4))
    return sum(bad3(4 * (q + 1) + j + 1) for q in range(4) for j in range(4))
assert all(sOk(c, i, y, z) == 0 for c in range(sNC()) for i in range(3) for y in range(sN()) for z in range(sN()))
@table(sNC(), 3)
def sZ(c: Nat, i: Nat) -> Real:
    return sum(sMs(c, i, y, z) * (sU(y, 0) * sU(z, 0)) for y in range(sN()) for z in range(sN()))
def sG(c: Nat, g: Nat) -> Real:
    return sum(sR(c, x, y, z) * (sU(x, g // 25) * sU(y, g // 5 % 5) * sU(z, g % 5)) for x in range(5) for y in range(5) for z in range(5))
@table(sNC(), 125)
def sCut(c: Nat, g: Nat) -> Real:
    return sG(c, g) + (isUp() * abs(sRb(c)) * (400 * real(sM()) ** 2 * sW(5) ** 3) if g == 0 else 0) + sum(
        sZ(c, i) * (((tt(i) + 1 / tt(i)) / 2 if g == 0 else 0) - (1 if g == 5 ** (2 - i) else 0)) for i in range(3))

# Part 2: a tree of boxes for pair correlations with the edges of a cluster deleted, each leaf refuted by a linear certificate.
def xr(a: Nat, b: Nat) -> Nat:
    return a if b == 0 else (a + b) % 2 + 2 * xr(a // 2, b // 2)
def meet(a: Nat, b: Nat) -> Nat:
    return 0 if b == 0 else a % 2 * (b % 2) + meet(a // 2, b // 2)
@table(64)
def two(v: Nat) -> Nat:
    return 2 ** v
def loc(p: Nat, m: Nat) -> Nat:
    return 0 if m == 0 else xr(loc(p // 64, m // 2), m % 2 * two(p % 64))

# A stage numbers some sites, 8 being the ghost, and lists edges: gN(s, 0) that are deleted, then those to delete next.
def gCount() -> Nat: ...
def gX(i: Nat, j: Nat, k: Nat) -> Nat: ...
def gE(i: Nat, j: Nat, k: Nat) -> Nat: ...
def gN(i: Nat, j: Nat) -> Nat: ...
def gZ(i: Nat) -> Nat: ...
def gTop(i: Nat) -> Nat: ...
def gNext(i: Nat) -> Nat: ...
def gMap(i: Nat, j: Nat) -> Nat: ...
def gMove(i: Nat) -> Nat: ...
def gMode(i: Nat) -> Nat: ...
def step(s: Nat, u: Nat, v: Nat, a: Nat) -> Nat:
    return (0 if u != 8 and v != 8 and u < 48 and v < 48 else 1) + sum(0 if gX(s, v, i) == gX(s, u, i) + (1 if i == a % 3 else 0) else 1 for i in range(3))
def apart(s: Nat, u: Nat, v: Nat) -> Nat:
    return sum(0 if gX(s, u, i) == gX(s, v, i) else 1 for i in range(3))
assert all(gN(s, 0) <= gN(s, 1) and all(step(s, gE(s, k, 0), gE(s, k, 1), gE(s, k, 2)) == 0
    and all(gE(s, k, 2) % 3 != gE(s, l, 2) % 3 or apart(s, gE(s, k, 0), gE(s, l, 0)) != 0 for l in range(k)) for k in range(gN(s, 1)))
    and all(gZ(s) // two(v) % 2 == 0 or (all(u == v or apart(s, u, v) != 0 for u in range(48))
    and all(prod(0 if gE(s, k, j) == v and gE(s, k, 2) % 3 == i else 1 for k in range(gN(s, 1))) == 0 for i in range(3) for j in range(2))) for v in range(48)) for s in range(gCount()))

# A map is a symmetry of the lattice from stage mS(f, 0), with mS(f, 1) edges deleted, to stage mS(f, 2).
def mCount() -> Nat: ...
def mS(i: Nat, j: Nat) -> Nat: ...
def mE(i: Nat, j: Nat) -> Nat: ...
def mA(i: Nat, j: Nat) -> Nat: ...
def mP(i: Nat, j: Nat) -> Nat: ...
def vd(f: Nat, u: Nat, v: Nat) -> Nat:
    return (0 if v == 8 else 1) if u == 8 else 1 if v == 8 else sum(0 if gX(mS(f, 2), v, i) + 64 + (2 * gX(mS(f, 0), u, i) if mE(f, i) == 1 else 0) == mA(f, i) + gX(mS(f, 0), u, i) else 1 for i in range(3))
def ed(f: Nat, k: Nat, l: Nat) -> Nat:
    return 0 if gE(mS(f, 0), k, 2) == gE(mS(f, 2), l, 2) and vd(f, gE(mS(f, 0), k, 1 if mE(f, gE(mS(f, 0), k, 2) % 3) == 1 else 0), gE(mS(f, 2), l, 0)) == 0 else 1
@table(mCount())
def mSub(f: Nat) -> Nat:
    return sum(prod(ed(f, k, l) for l in range(gN(mS(f, 2), 0))) for k in range(mS(f, 1)))
@table(mCount())
def mSup(f: Nat) -> Nat:
    return (0 if mS(f, 0) < gCount() and mS(f, 1) <= gN(mS(f, 0), 1) else 1) + sum(prod(ed(f, k, l) for k in range(mS(f, 1))) for l in range(gN(mS(f, 2), 0)))
@table(mCount(), 48)
def mV(f: Nat, v: Nat) -> Nat:
    return vd(f, v, mP(f, v))
def maps(a: Nat, f: Nat, v: Nat, b: Nat) -> Nat:
    return b if a == 0 else a % 2 * mV(f, v) + maps(a // 2, f, v + 1, b if a % 2 == 0 else xr(b, two(mP(f, v))))
def iso(f: Nat, s: Nat, n: Nat, z: Nat) -> Nat:
    return mSub(f) + mSup(f) + (0 if mS(f, 0) == s and mS(f, 1) == n and mS(f, 2) == z else 1)
def same(f: Nat, s: Nat, a: Nat, z: Nat, b: Nat) -> Nat:
    return iso(f, s, gN(s, 0), z) + maps(a, f, 0, b)
@table(mCount() * 1536)
def mT(i: Nat) -> Nat:
    return sum(i // two(v) % 2 * two(mP(i // 1536, i // 256 % 6 * 8 + v)) for v in range(8))
def img(f: Nat, a: Nat) -> Nat:
    return mT(f * 1536 + 0 + a // 1 % 256) + mT(f * 1536 + 256 + a // 256 % 256) + mT(f * 1536 + 512 + a // 65536 % 256) + mT(f * 1536 + 768 + a // 16777216 % 256) + mT(f * 1536 + 1024 + a // 4294967296 % 256)
def least(n: Nat, f: Nat, a: Nat) -> Nat:
    return 281474976710656 if n == 0 else min(least(n - 1, f, a), img(f + n - 1, a) * 8 + n - 1)
def canon(s: Nat, a: Nat) -> Nat:
    return least(gMap(s, 1), gMap(s, 0), a)

# A mode has a cluster dS(m), a list of nodes (subsets of its boundary), and layers of blocks of 128 subsets.
def dCount() -> Nat: ...
def dS(i: Nat) -> Nat: ...
def dN(i: Nat) -> Nat: ...
def dB(i: Nat) -> Nat: ...
def dI(i: Nat, j: Nat) -> Nat: ...
def dAb(i: Nat) -> Nat: ...
def nD(i: Nat) -> Nat: ...
def bD(i: Nat) -> Nat: ...
def bS(i: Nat) -> Nat: ...
def bPiv(i: Nat) -> Nat: ...
def bPar(i: Nat) -> Nat: ...
NN = dN(6 * dCount())
NB = dB(48 * dCount())
def size(m: Nat) -> Nat:
    return dN(6 * m + 6) - dN(6 * m)
@table(NN)
def nA(i: Nat) -> Nat:
    return (nD(i) + (0 if i == 0 else nA(i - 1))) % 1099511627776
@table(NN)
def nKey(i: Nat) -> Nat:
    return meet(nA(i), nA(i)) * 1099511627776 + nA(i)
def nFind(n: Nat, x: Nat, l: Nat) -> Nat:
    return l if n <= 1 else nFind(n - n // 2, x, l + n // 2) if nKey(l + n // 2) <= x else nFind(n // 2, x, l)
def node(m: Nat, a: Nat) -> Nat:
    return 0 if a == 0 else nFind(size(m), meet(a, a) * 1099511627776 + canon(dS(m), a) // 8, dN(6 * m)) - dN(6 * m)
def isNode(m: Nat, n: Nat, a: Nat) -> Nat:
    return n + 1 - size(m) + (0 if a == nA(dN(6 * m) + n) else same(gMap(dS(m), 0) + canon(dS(m), a) % 8, dS(m), a, dS(m), nA(dN(6 * m) + n)))
@table(NB)
def bH(i: Nat) -> Nat:
    return (256 * bD(i) + (0 if i == 0 else bH(i - 1))) % 1099511627776
@table(NB)
def bQ(b: Nat) -> Nat:
    return meet(bH(b), bH(b)) % 2
def key(s: Nat, a: Nat) -> Nat:
    return (s * 64 + gTop(s) * (63 - meet(a, a))) * 1099511627776 + a
@table(NB)
def bKey(b: Nat) -> Nat:
    return key(bS(b), bH(b))
def bFind(n: Nat, x: Nat, l: Nat) -> Nat:
    return l if n <= 1 else bFind(n - n // 2, x, l + n // 2) if bKey(l + n // 2) <= x else bFind(n // 2, x, l)
def block(s: Nat, a: Nat) -> Nat:
    return bFind(dB(48 * gMode(s) + 48) - dB(48 * gMode(s) + 1), key(s, a), dB(48 * gMode(s) + 1))
@table(2, 128)
def low(q: Nat, p: Nat) -> Nat:
    return 2 * p + (q + meet(p, p)) % 2
def mask(i: Nat) -> Nat:
    return xr(bH(i // 128), low(bQ(i // 128), i % 128))
# The positions in the last layers that pass their coefficient to a node.
@table(8 * NN)
def abPos(i: Nat) -> Nat:
    s = dS(sum(1 if dN(6 * m + 6) <= i // 8 else 0 for m in range(dCount())))
    a = img(gMap(s, 0) + i % 8, nA(i // 8))
    return block(s, a - a % 256) * 128 + a % 256 // 2 if a // 256 == nA(i // 8) // 256 and sum(1 if img(gMap(s, 0) + f, nA(i // 8)) == a else 0 for f in range(i % 8)) == 0 else 1099511627776
@table(128 * NB - dAb(dCount() - 1))
def abInv(i: Nat) -> Nat:
    m = sum(1 if 128 * dB(48 * k + 48) - dAb(k) <= i else 0 for k in range(dCount()))
    n = node(m, mask(i + dAb(m)))
    return 1099511627776 - sum(1099511627776 - 8 * n - f if abPos(8 * (dN(6 * m) + n) + f) == i + dAb(m) else 0 for f in range(8))

# A move flips the ends of a subset k of the new edges, or in the last stage removes the pivot a and the vertex k.
# Its fields: stage, pivot, k, parity, new parity, map, permutation of a block, node of the pair.
def vCount() -> Nat: ...
def vF(i: Nat, j: Nat) -> Nat: ...
def vBw(i: Nat) -> Nat: ...
def vFw(i: Nat) -> Nat: ...
def moves(s: Nat) -> Nat:
    return 48 if gTop(s) == 1 else two(gN(s, 1) - gN(s, 0))
def ends(k: Nat, s: Nat, n: Nat) -> Nat:
    return 0 if k == 0 else xr(ends(k // 2, s, n + 1), k % 2 * xr(two(gE(s, n, 0)), two(gE(s, n, 1))))
@table(gCount(), 49, 64)
def flp(s: Nat, a: Nat, k: Nat) -> Nat:
    return xr(two(a), two(k)) if gTop(s) == 1 else ends(k, s, gN(s, 0))
def kill(s: Nat, a: Nat, k: Nat) -> Nat:
    return flp(s, a, k) + (two(a) if a == k else 0) if gTop(s) == 1 else gZ(s)
def hiRaw(b: Nat, k: Nat) -> Nat:
    return xr(bH(b), xr(flp(bS(b), bPiv(b), k), flp(bS(b), bPiv(b), k) % 256))
def hiOff(b: Nat, k: Nat) -> Nat:
    return meet(hiRaw(b, k), kill(bS(b), bPiv(b), k))
def loRaw(v: Nat, p: Nat) -> Nat:
    return xr(low(vF(v, 3), p), flp(vF(v, 0), vF(v, 1), vF(v, 2)) % 256)
def bw(l: Nat, p: Nat) -> Nat:
    return p if l == 0 else vBw(p + l * 128)
def fw(v: Nat, p: Nat) -> Nat:
    return vFw(p + vF(v, 6) * 128)
@table(vCount())
def vOk(v: Nat) -> Nat:
    s = vF(v, 0)
    return 1 if vF(v, 6) == 4095 else iso(vF(v, 5), s, gN(s, 1), gNext(s)) + (isNode(gMode(s), vF(v, 7), flp(s, vF(v, 1), vF(v, 2))) if gTop(s) == 1 else 0) + sum(
        0 if (128 <= bw(vF(v, 6), p) or fw(v, bw(vF(v, 6), p)) == p) and (128 <= fw(v, p) or (bw(vF(v, 6), fw(v, p)) == p and maps(loRaw(v, p), vF(v, 5), 0, low(vF(v, 4), fw(v, p))) == 0))
        and (fw(v, p) < 128 if meet(loRaw(v, p), kill(s, vF(v, 1), vF(v, 2))) == 0 else 128 <= fw(v, p)) else 1 for p in range(128))

# The library of polynomial inequalities: lN(y, 0) points, lN(y, 1) terms (lT(y, k, 3) - 4) x x x. Type 0 is the GHS inequality.
def lCount() -> Nat: ...
def lN(i: Nat, j: Nat) -> Nat: ...
def lT(i: Nat, j: Nat, k: Nat) -> Nat: ...
def wT(i: Nat) -> Nat: ...
def wP(i: Nat, j: Nat) -> Nat: ...
def lLeaf(y: Nat, p: Nat) -> Nat:
    return 4 * lN(y, 1) - sum(lT(y, k, 3) if loc(p, lT(y, k, 1)) == 0 else 4 for k in range(lN(y, 1))) if loc(p, two(lN(y, 0)) - 1) == 0 else 0
def lAll(n: Nat, y: Nat, p: Nat) -> Nat:
    return lLeaf(y, p) if n == 0 else sum(lAll(n - 1, y, l + p * 64) for l in range(n))
assert lN(0, 1) == 5 and all(lT(0, k, f) == 13715 // 16 ** k % 16 if f == 1 else lT(0, k, f) == (1034853 if f == 0 else 9 if f == 2 else 218450) // 16 ** k % 16 for k in range(5) for f in range(4))
assert all(y == 0 or (lN(y, 0) <= 64 and lAll(lN(y, 0), y, 0) == 0 and all(lT(y, k, 1) < two(lN(y, 0)) and lT(y, k, 0) == xr(two(lN(y, 0)) - 1, lT(y, k, 1)) and lT(y, k, 2) == 0 for k in range(lN(y, 1)))) for y in range(lCount()))

# A row is an inequality of the library at the points of a node. A term has three nodes and a coefficient.
def rCnt(i: Nat) -> Nat: ...
def rV(i: Nat) -> Nat: ...
def rOwner(i: Nat) -> Nat: ...
def rY(i: Nat) -> Nat: ...
def rFl(i: Nat) -> Nat: ...
@table(NN + 1)
def rS(i: Nat) -> Nat:
    return 0 if i == 0 else rS(i - 1) + rCnt(i - 1)
def rFind(n: Nat, x: Nat, l: Nat) -> Nat:
    return l if n <= 1 else rFind(n - n // 2, x, l + n // 2) if rS(l + n // 2) <= x else rFind(n // 2, x, l)
NR = rS(NN)
@table(NR)
def rN(r: Nat) -> Nat:
    return rFind(NN, r, 0)
def nth(a: Nat, k: Nat) -> Nat:
    return 0 if a == 0 else 0 if k < a % 2 else 1 + nth(a // 2, k - a % 2)
def rT(r: Nat) -> Nat:
    return wT(rV(r))
@table(NR)
def rP(r: Nat) -> Nat:
    return sum(nth(nA(rN(r)), wP(rV(r), i)) * two(6 * i) for i in range(lN(rT(r), 0)))
@table(NR)
def rLen(r: Nat) -> Nat:
    return lN(rT(r), 1)
@table(NR + 1)
def rO(i: Nat) -> Nat:
    return 0 if i == 0 else rO(i - 1) + rLen(i - 1)
def tFind(n: Nat, x: Nat, l: Nat) -> Nat:
    return l if n <= 1 else tFind(n - n // 2, x, l + n // 2) if rO(l + n // 2) <= x else tFind(n // 2, x, l)
def rMode(r: Nat) -> Nat:
    return sum(1 if dN(6 * m + 6) <= rN(r) else 0 for m in range(dCount()))
@table(rO(NR))
def tm(i: Nat) -> Nat:
    r = tFind(NR, i, 0)
    m = rMode(r)
    return sum(node(m, loc(rP(r), lT(rT(r), i - rO(r), f))) * two(20 * f) for f in range(3)) + lT(rT(r), i - rO(r), 3) * 1152921504606846976
def fac(t: Nat, f: Nat) -> Nat:
    return (t if f == 0 else t // 1048576 if f == 1 else t // 1099511627776) % 1048576

# The entries that leave blocks and rows, sorted by their targets.
def isMin(b: Nat, k: Nat, f: Nat) -> Nat:
    return 1 if img(gMap(bS(b), 0) + f, hiRaw(b, k)) == canon(bS(b), hiRaw(b, k)) // 8 else 0
def mult(s: Nat, a: Nat, c: Nat) -> Nat:
    return sum(1 if img(gMap(s, 0) + f, a) == c else 0 for f in range(gMap(s, 1)))
def ties(b: Nat, k: Nat) -> Nat:
    return mult(bS(b), hiRaw(b, k), canon(bS(b), hiRaw(b, k)) // 8) if hiOff(b, k) == 0 else 0
@table(NB + NR)
def cnt(u: Nat) -> Nat:
    return sum(ties(u, k) for k in range(moves(bS(u)))) if u < NB else lN(rT(u - NB), 2)
@table(NB + NR + 1)
def off(i: Nat) -> Nat:
    return 0 if i == 0 else off(i - 1) + cnt(i - 1)
def uFind(n: Nat, x: Nat, l: Nat) -> Nat:
    return l if n <= 1 else uFind(n - n // 2, x, l + n // 2) if off(l + n // 2) <= x else uFind(n // 2, x, l)
NE = off(NB + NR)
NC = NE // 128 + 1
def pickK(n: Nat, b: Nat, q: Nat) -> Nat:
    return 0 if n == 0 else (n - 1) * 8 + q if q < ties(b, n - 1) else pickK(n - 1, b, q - ties(b, n - 1))
def pickF(n: Nat, b: Nat, k: Nat, q: Nat) -> Nat:
    return 0 if n == 0 else n - 1 if q < isMin(b, k, n - 1) else pickF(n - 1, b, k, q - isMin(b, k, n - 1))
@table(off(NB))
def eMove(e: Nat) -> Nat:
    b = uFind(NB, e, 0)
    s = bS(b)
    x = pickK(min(moves(s), 64 - 38 * gTop(s)), b, e - off(b))
    return gMove(s) + ((bPiv(b) * 48 + x // 8) * gMap(s, 1) + pickF(gMap(s, 1), b, x // 8, x % 8)) * 2 + bQ(b)
def payB(b: Nat, v: Nat) -> Nat:
    s = bS(b)
    k = vF(v, 2)
    w = 8 // ties(b, k)
    return b + 4194304 * (536870912 + 32 * vF(v, 7) + 2 * w + (1 if k == bPar(b) else 0) if gTop(s) == 1 else vF(v, 7) * w // 8) + 4503599627370496 * vF(v, 6)
def payR(r: Nat, q: Nat) -> Nat:
    return q // rLen(r) + q % rLen(r) * 4 + r * 256
@table(NE)
def pay(e: Nat) -> Nat:
    u = uFind(NB + NR, e, 0)
    return payB(u, eMove(e)) if u < NB else payR(u - NB, e - off(u))
def term(w: Nat) -> Nat:
    return tm(rO(w // 256) + w // 4 % 64)
def tgR(m: Nat, w: Nat) -> Nat:
    return 2 * (fac(term(w), w % 4) + (0 if w % 4 == 0 else size(m))) + term(w) // 4611686018427387904
def tgB(b: Nat, v: Nat) -> Nat:
    return block(gNext(bS(b)), img(vF(v, 5), hiRaw(b, vF(v, 2))))
@table(128 * NC)
def sort0(e: Nat) -> Nat:
    return e + 4294967296 * (16777215 if NE <= e else tgB(pay(e) % 4194304, eMove(e)) if e < off(NB) else NB + 4 * dN(6 * rMode(pay(e) // 256)) + tgR(rMode(pay(e) // 256), pay(e)))
@table(8 * NC)
def pack0(i: Nat) -> Nat:
    def one(d: Nat) -> Nat:
        return two(d % 8 * 8) if d // 8 % 8 == i % 8 else 0
    return sum(one(sort0(i // 8 * 128 + j) // 4294967296) for j in range(128))
def hist0(i: Nat) -> Nat:
    return pack0(i % NC * 8 + i // NC // 8) // two(i // NC % 8 * 8) % 256
@table(64 * NC + 1)
def cum0(i: Nat) -> Nat:
    return 0 if i == 0 else cum0(i - 1) + hist0(i - 1)
def find0(n: Nat, x: Nat, l: Nat) -> Nat:
    return l if n <= 1 else find0(n - n // 2, x, l + n // 2) if cum0(l + n // 2) <= x else find0(n // 2, x, l)
def scan0(n: Nat, i: Nat, d: Nat, q: Nat) -> Nat:
    return 0 if n == 0 else (sort0(i - n) if q == 0 else scan0(n - 1, i, d, q - 1)) if sort0(i - n) // 4294967296 % 64 == d else scan0(n - 1, i, d, q)
@table(8 * NC + 1)
def hint0(i: Nat) -> Nat:
    return find0(64 * NC, 16 * i, 0)
@table(128 * NC)
def sort1(e: Nat) -> Nat:
    i = find0(hint0(e // 16 + 1) + 1 - hint0(e // 16), e, hint0(e // 16))
    return scan0(128, i % NC * 128 + 128, i // NC, e - cum0(i))
# Left out here: 63 repetitive lines, which define pack1, hist1, cum1, find1, scan1, hint1, sort2, pack2, hist2, cum2, find2, scan2 and more.

def tg(e: Nat) -> Nat:
    return sort0(e) // 4294967296
def ord(j: Nat) -> Nat:
    return sort4(j) % 4294967296
def before(j: Nat) -> Nat:
    return sort4(j - 1) // 4294967296 + 1
def pFind(n: Nat, x: Nat, l: Nat) -> Nat:
    return l if n <= 1 else pFind(n - n // 2, x, l + n // 2) if before(l + n // 2) <= x else pFind(n // 2, x, l)
@table(NB + 4 * NN + 1)
def ptr(n: Nat) -> Nat:
    return pFind(NE + 1, n, 0)
@table(NE)
def ent(j: Nat) -> Nat:
    return pay(ord(j))
def segOk(u: Nat, nu: Nat, t: Nat, nt: Nat) -> Nat:
    return (0 if ptr(t) == off(u) and ptr(t + nt) == off(u + nu) else 1) + sum(ptr(t + n) - ptr(t + n + 1) + sum(0 if off(u) <= ord(ptr(t + n) + j) and ord(ptr(t + n) + j) < off(u + nu)
    and tg(ord(ptr(t + n) + j)) == t + n and (j == 0 or ord(ptr(t + n) + (j - 1)) < ord(ptr(t + n) + j)) else 1 for j in range(ptr(t + n + 1) - ptr(t + n))) for n in range(nt))

def coef(k: Nat, s: Nat, n: Nat) -> Real:
    return 1 if k == 0 else coef(k // 2, s, n + 1) * (1 if k % 2 == 0 else tt(gE(s, n, 2) % 3))
@table(gCount(), 64)
def coefT(s: Nat, k: Nat) -> Real:
    return 8388608 * coef(k, s, gN(s, 0))
@table(off(NB))
def eW(e: Nat) -> Nat:
    return 8 // ties(pay(e) % 4194304, vF(eMove(e), 2))
def entOk(b: Nat, e: Nat) -> Nat:
    v = eMove(e)
    c = pay(e) // 4194304 % 1073741824
    return vOk(v) + (0 if vF(v, 0) == bS(b) and vF(v, 1) == bPiv(b) and vF(v, 2) < moves(bS(b)) and vF(v, 3) == bQ(b) and vF(v, 4) == bQ(tg(e)) else 1) + (
        0 if bS(tg(e)) == gNext(bS(b)) and pay(e) % 4194304 == b and pay(e) // 4503599627370496 == vF(v, 6) and hiOff(b, vF(v, 2)) == 0 else 1) + maps(hiRaw(b, vF(v, 2)), vF(v, 5), 0, bH(tg(e))) + (
        (0 if c == 536870912 + 32 * vF(v, 7) + 2 * eW(e) + (1 if vF(v, 2) == bPar(b) else 0) else 1) if gTop(bS(b)) == 1 else
        (0 if c < 536870912 and c <= eW(e) * coefT(bS(b), vF(v, 2)) and eW(e) * coefT(bS(b), vF(v, 2)) <= c + 1 else 1))
def blkOk(m: Nat, b: Nat) -> Nat:
    s = bS(b)
    return (0 if s < gCount() and gMode(s) == m and bH(b) < 281474976710656 and bH(b) % 256 == 0 else 1) + sum(entOk(b, off(b) + q) for q in range(cnt(b))) + sum(
        0 if hiOff(b, k) != 0 or sum(eW(off(b) + q) if vF(eMove(off(b) + q), 2) == k else 0 for q in range(cnt(b))) == 8 else 1 for k in range(moves(s))) + (
        gTop(s) if b < dB(48 * m + 30) else (0 if gTop(s) == 1 and s == dS(m) and gN(s, 1) == gN(s, 0) else 1) + (
        0 if 8 <= bPiv(b) and bH(b) // two(bPiv(b)) % 2 == 1 else sum(abInv(p + b * 128 - dAb(m)) + 1 - size(m) * 8 for p in range(128))))
def rowOk(m: Nat, r: Nat) -> Nat:
    y = rT(r)
    return (0 if y < lCount() and rLen(r) <= 64 and 2 * rLen(r) <= cnt(NB + r) and cnt(NB + r) <= 3 * rLen(r) else 1) + sum(
        sum(isNode(m, fac(tm(rO(r) + k), f), loc(rP(r), lT(y, k, f))) for f in range(3)) + (0 if tm(rO(r) + k) // 1152921504606846976 == lT(y, k, 3) and lT(y, k, 3) < 8
        and sum(loc(rP(r), lT(y, k, f)) // 256 % 2 for f in range(3)) == nA(rN(r)) // 256 % 2 and (2 * rLen(r) + k < cnt(NB + r) or fac(tm(rO(r) + k), 2) == 0) else 1) for k in range(rLen(r))) + sum(
        0 if pay(off(NB + r) + q) == payR(r, q) and tg(off(NB + r) + q) == NB + 4 * dN(6 * m) + tgR(m, payR(r, q)) else 1 for q in range(cnt(NB + r)))

# The inputs of a mode: 2 dI(m, 0) positions that are equal in pairs by symmetry, then dI(m, 1) values of the two-point function.
def iF(i: Nat, j: Nat) -> Nat: ...
def iInv(i: Nat) -> Nat: ...
def inp(m: Nat, q: Nat, f: Nat) -> Nat:
    return iF(dI(m, 2) + q, f)
def gap(s: Nat, u: Nat, v: Nat, i: Nat) -> Nat:
    return (gX(s, u, i) - gX(s, v, i)) + (gX(s, v, i) - gX(s, u, i))
def linkOk(f: Nat, i: Nat, j: Nat) -> Nat:
    return same(f, bS(i // 128), mask(i), bS(j // 128), mask(j))
def pairOk(i: Nat, g: Nat, u: Nat, v: Nat) -> Nat:
    s = bS(i // 128)
    return gN(s, 0) + (0 if mask(i) == xr(two(u), two(v)) else 1) + ((0 if u == 8 and v != 8 else 1) if g == 125 else
        0 if g < 125 and u != 8 and v != 8 and gap(s, u, v, 0) == g // 25 and gap(s, u, v, 1) == g // 5 % 5 and gap(s, u, v, 2) == g % 5 else 1)
def inOk(m: Nat) -> Nat:
    o = dB(48 * m) * 128
    n = dB(48 * m + 1) * 128 - o
    k = dI(m, 0) * 2 + dI(m, 1)
    return sum(0 if inp(m, q, 0) < n and iInv(dI(m, 3) + inp(m, q, 0)) == q else 1 for q in range(k)) + sum(0 if k <= iInv(dI(m, 3) + i) or inp(m, iInv(dI(m, 3) + i), 0) == i else 1 for i in range(n)) + sum(
        linkOk(inp(m, q * 2, 1), o + inp(m, q * 2, 0), o + inp(m, q * 2 + 1, 0)) for q in range(dI(m, 0))) + sum(
        pairOk(o + inp(m, dI(m, 0) * 2 + q, 0), inp(m, dI(m, 0) * 2 + q, 1), inp(m, dI(m, 0) * 2 + q, 2), inp(m, dI(m, 0) * 2 + q, 3)) for q in range(dI(m, 1)))
def abOk(m: Nat) -> Nat:
    o = dB(48 * m + 30) * 128
    e = dB(48 * m + 48) * 128
    return sum(0 if e <= abPos(8 * dN(6 * m) + q) or (o <= abPos(8 * dN(6 * m) + q) and abInv(abPos(8 * dN(6 * m) + q) - dAb(m)) == q
        and same(gMap(dS(m), 0) + q % 8, dS(m), nA(dN(6 * m) + q // 8), bS(abPos(8 * dN(6 * m) + q) // 128), mask(abPos(8 * dN(6 * m) + q))) == 0) else 1 for q in range(size(m) * 8)) + sum(
        0 if size(m) * 8 <= abInv(o + i - dAb(m)) or abPos(8 * dN(6 * m) + abInv(o + i - dAb(m))) == o + i else 1 for i in range(e - o))
def layOk(m: Nat, k: Nat) -> Nat:
    return dB(48 * m + k) - dB(48 * m + (k + 1)) + sum(0 if dB(48 * m) <= ent(ptr(dB(48 * m + k) + b) + j) % 4194304 and ent(ptr(dB(48 * m + k) + b) + j) % 4194304 < dB(48 * m + k) else 1
    for b in range(dB(48 * m + (k + 1)) - dB(48 * m + k)) for j in range(ptr(dB(48 * m + k) + b + 1) - ptr(dB(48 * m + k) + b)))

# A variable is the correlation of the pair xF(j, 1), xF(j, 2) in stage xF(j, 0). Variable 0 is the magnetisation.
def xCount() -> Nat: ...
def xF(i: Nat, j: Nat) -> Nat: ...
def dVar(i: Nat, j: Nat) -> Nat: ...
def dMap(i: Nat) -> Nat: ...
def xA(j: Nat) -> Nat:
    return xr(two(xF(j, 1)), two(xF(j, 2)))
def pairs(m: Nat) -> Nat:
    return dN(6 * m + 2) - dN(6 * m) - 1
def row0(m: Nat) -> Nat:
    return rS(dN(6 * m))
def rows(m: Nat) -> Nat:
    return rS(dN(6 * m + 6)) - row0(m)
def modeOk(m: Nat) -> Nat:
    o = dB(48 * m)
    n = dB(48 * m + 48) - o
    return inOk(m) + (abOk(m) + (sum(layOk(m, k) for k in range(48)) + (segOk(o, n, o, n) + (sum(blkOk(m, o + b) for b in range(n)) + (
        segOk(NB + row0(m), rows(m), NB + 4 * dN(6 * m), (size(m) + size(m)) * 2) + (sum(rowOk(m, row0(m) + r) for r in range(rows(m))) + (nA(dN(6 * m)) + ((0 if pairs(m) < size(m) and size(m) < 1048576 else 1) + sum(
        dVar(m, j) + 1 - xCount() + same(dMap(m), xF(dVar(m, j), 0), xA(dVar(m, j)), dS(m), nA(dN(6 * m) + (j + 1))) for j in range(pairs(m)))))))))))
assert all(dCount() <= 4 * i + j or modeOk(4 * i + j) == 0 for i in range(dCount() // 4 + 1) for j in range(4))

# A certificate has a mode, a box for its planes, and offsets of its multipliers, its positions in that box, and its rows.
def box(i: Nat, j: Nat, k: Nat) -> Nat: ...
def cF(i: Nat, j: Nat) -> Nat: ...
def cCode(i: Nat, j: Nat) -> Nat: ...
def cShift(i: Nat) -> Nat: ...
def cTheta(i: Nat) -> Nat: ...
def cRow(i: Nat) -> Nat: ...
def cMu(c: Nat, k: Nat) -> Real: ...
def mulr(a: Nat, b: Nat, d: Nat) -> Nat:
    return (a * (b // 1048576) + (a * (b % 1048576) + d * 68719476735) // 1048576) // 65536
def cMult(c: Nat, q: Nat) -> Nat:
    z = sum(cCode(i, cF(c, 2) + q) * two(8 * i) for i in range(5))
    v = z // 2 * two(cShift(dI(cF(c, 0), 2) + q) + cF(c, 6) - 64)
    return 68719476736 + v if z % 2 == 0 else 68719476736 - v
def cIn(c: Nat, q: Nat) -> Nat:
    return (cMult(c, q // 2) if q % 2 == 0 else 137438953472 - cMult(c, q // 2)) if q < dI(cF(c, 0), 0) * 2 else cMult(c, q - dI(cF(c, 0), 0))
def cRes(c: Nat, g: Nat) -> Real:
    m = cF(c, 0)
    return sum(real(cIn(c, dI(m, 0) * 2 + q)) - 68719476736 if inp(m, dI(m, 0) * 2 + q, 1) == g else 0 for q in range(dI(m, 1))) - (sum(abs(cMu(c, k)) * sCut(k, g) for k in range(sNC())) if g < 125 else 0)
def cCut(c: Nat, x: Nat) -> Real:
    return cRes(c, 0) + sum(min(cRes(c, g + 1), 0) for g in range(124)) + min(cRes(c, 125) * box(x, 0, 0), cRes(c, 125) * box(x, 0, 1)) / 8388608
def cert(c: Nat, x: Nat) -> Real:
    m = cF(c, 0)
    own = cF(c, 3)
    nown = cF(c, 7)
    shared = cF(c, 4)
    choice = cF(c, 5)
    base = dN(6 * m)
    ao = dAb(m)
    def pick(n: Nat, s: Nat) -> Nat:
        return rS(base + n) + cRow(choice + 4 * n + s)
    @table(2 * pairs(m) + 2)
    def iv1(i: Nat) -> Nat:
        return 68719476736 if i < 2 else 8192 * box(cF(c, 1), dVar(m, i // 2 - 1), i % 2)
    n2 = dN(6 * m + 2) - base
    def it2(t: Nat, s: Nat) -> Nat:
        return (t // 1152921504606846976 - 4 if s == 1 else 4 - t // 1152921504606846976) * mulr(iv1(2 * fac(t, 2) + s), mulr(iv1(2 * fac(t, 1) + s), iv1(2 * fac(t, 0) + s), s), s) if t // 4611686018427387904 == s else 0
    def ir2(o: Nat, n: Nat, s: Nat) -> Nat:
        return sum(it2(tm(o + k), s) for k in range(n)) - sum(it2(tm(o + k), 1 - s) for k in range(n))
    @table(2 * (dN(6 * m + 3) - base))
    def iv2(i: Na… (the rest is unrolled code or a table)
# Box x is empty, for the reason kF(x, 0), with variable kF(x, 1) and earlier boxes or other arguments kF(x, 2), kF(x, 3).
def kCount() -> Nat: ...
def kF(i: Nat, j: Nat) -> Nat: ...
def beta() -> Nat: ...
def odd(j: Nat) -> Nat:
    return xA(j) // 256 % 2
def inside(x: Nat, y: Nat, j: Nat, s: Nat) -> Nat:
    return sum(0 if i == j and e == s else box(y, i, 0) - box(x, i, 0) if e == 0 else box(x, i, 1) - box(y, i, 1) for i in range(xCount()) for e in range(2)) + (y + 1 - x)
def start(y: Nat, i: Nat) -> Nat:
    return (box(y, i, 0) - (8388608 if i == 0 and isUp() == 0 else 0)) + (8388608 - box(y, i, 1))
def splitOk(x: Nat, j: Nat, y: Nat, z: Nat) -> Nat:
    return inside(x, y, j, 1) + inside(x, z, j, 0) + (box(z, j, 0) - box(y, j, 1))
def scaleOk(x: Nat, j: Nat, y: Nat) -> Nat:
    return (0 if y < x and odd(j) == 1 and 0 < box(x, j, 0) else 1) + sum(box(y, j, 0) - box(y, j, 1) if i == j else (box(y, i, 0) - box(x, i, 0)) + (box(x, i, 1) - box(y, i, 1)) if odd(i) == 0
    else (box(y, i, 0) * box(x, j, 1) - box(y, j, 0) * box(x, i, 0)) + (box(y, j, 0) * box(x, i, 1) - box(y, i, 1) * box(x, j, 0)) for i in range(xCount()))
def resetOk(x: Nat, y: Nat) -> Nat:
    return y + 1 - x + sum((box(y, i, 0) - box(x, i, 0)) + (box(x, i, 1) - box(y, i, 1)) if odd(i) == 0 else start(y, i) for i in range(xCount()))
def monoOk(j: Nat, i: Nat, f: Nat) -> Nat:
    return mSup(f) + (0 if mS(f, 0) == xF(j, 0) and mS(f, 1) == gN(xF(j, 0), 0) and mS(f, 2) == xF(i, 0) else 1) + maps(xA(j), f, 0, xA(i))
def mirrorOk(j: Nat, i: Nat, f: Nat, a: Nat, u: Nat, v: Nat, g: Nat, h: Nat) -> Nat:
    s = xF(j, 0)
    return iso(f, s, gN(s, 0), s) + mV(f, v) + sum(0 if (mE(f, k) == 1 if k == a else mE(f, k) == 0 and mA(f, k) == 64) else 1 for k in range(3)) + (
        0 if a < 3 and u != 8 and v != 8 and 2 * gX(s, u, a) + 64 <= mA(f, a) and 2 * gX(s, v, a) + 64 <= mA(f, a) else 1) + same(g, s, xr(two(u), two(mP(f, v))), s, xA(j)) + same(h, s, xr(two(u), two(v)), xF(i, 0), xA(i))
def leafOk(x: Nat, c: Nat) -> Nat:
    return 0 if cF(c, 0) < dCount() and 0 <= cCut(c, x) and cert(c, x) < 0 else 1
def orderOk(x: Nat, j: Nat, i: Nat) -> Nat:
    return (0 if i < xCount() and box(x, i, 1) < box(x, j, 0) else 1) + (monoOk(j, i, kF(x, 3)) if kF(x, 0) == 4 else mirrorOk(j, i, kF(x, 3), kF(x, 4), kF(x, 5), kF(x, 6), kF(x, 7), kF(x, 8)))
assert all(kF(x, 1) < xCount() and (leafOk(x, kF(x, 2)) if kF(x, 0) == 0 else splitOk(x, kF(x, 1), kF(x, 2), kF(x, 3)) if kF(x, 0) == 1 else scaleOk(x, kF(x, 1), kF(x, 2)) if kF(x, 0) == 2
    else resetOk(x, kF(x, 2)) if kF(x, 0) == 3 else orderOk(x, kF(x, 1), kF(x, 2))) == 0 for x in range(kCount() + 1))
assert gN(xF(0, 0), 0) == 0 and xF(0, 1) == 8 and all(xF(j, 2) != 8 and start(kCount(), j) == 0 for j in range(xCount()))
def expo(i: Nat) -> Real:
    return exp(2 * (beta() / 10000000) * (1 - i / 4))
assert all((expo(i) - 1) / (expo(i) + 1) <= tt(i) if isUp() == 0 else tt(i) <= (expo(i) - 1) / (expo(i) + 1) for i in range(3))
assert isUp() == 0 and beta() == 2970533
```

The certificate's arrays, by value or by size: tNum = [309896568, 235338041, 158316820]; nD: 303590; dN: 55; mS: 1361 × 3; mE: 1361 × 3; mA: 1361 × 3; mP: 1361 × 48; vF: 110308 × 8; gX: 378 × 48 × 3; gE: 378 × 72 × 3; gN: 378 × 2; gZ: 378; gTop: 378; gNext: 378; gMap: 378 × 2; gMove: 378; gMode: 378; xF: 196 × 3; dS = [2, 8, 31, 52, 75, 160, 242, 321, 377]; dVar: 9 × 64; dMap = [16, 60, 154, 232, 315, 571, 825, 1071, 1320]; dI: 9 × 4; iF: 10107 × 4; iInv: 412544; cShift: 10107; bS: 930027; dB: 433; dAb = [512, 2944, 24064, 43648, 65536, 1206144, 2244736, 3265280, 116827904]; bD: 930027; bPiv: 930027; bPar: 930027; rCnt: 303590; rV: 1541382; rOwner: 1541382; rY: 1541382; rFl: 1541382; cTheta: 2072981; cRow: 6165172; cCode: 5 × 740437; box: 4559 × 196 × 2; kF: 3263 × 9; cF: 1296 × 8; isUp = 0; beta = 2970533; kCount = 3262; gCount = 378; mCount = 1361; dCount = 9; vCount = 110308; xCount = 196; sNC = 317; vFw: 158976; vBw: 158976; lCount = 22; lN: 22 × 3; lT: 22 × 16 × 4; wT: 2017; wP: 2017 × 10; sN = 13; sM = 500; sC: 5 × 5; sW: 14; sRho: 13 × 2; sPt: 1365; sF: 317 × 2 × 13 × 13 × 13; sMs: 317 × 3 × 13 × 13; sR: 317 × 5 × 5 × 5; sRb: 317; cMu: 1296 × 317.

## Proof for the lower bound

Comments that start with `-->` or `/->` are Lean's own output: what is new in the first goal and its hypotheses before the next tactic, apart from very long entries. In them, … is a subterm that hasn't changed since that goal or hypothesis was last shown.

```lean
section -- Is.Fin


/-! Finite ferromagnets and the switching lemma. -/
namespace Is
open Finset
noncomputable section

abbrev F2 := ZMod 2
def sg (a : F2) : ℝ := if a = 0 then 1 else -1
lemma f2 (a : F2) : a = 0 ∨ a = 1 := by revert a; decide
@[simp] lemma f2_self (a : F2) : a + a = 0 := by revert a; /-> ⊢ ∀ (a : F2), a + a = 0 -/ decide
@[simp] lemma sg_zero : sg 0 = 1 := by simp [sg]
@[simp] lemma sg_one : sg 1 = -1 := by simp [sg]
lemma sg_add (a b : F2) : sg (a + b) = sg a * sg b := by
  rcases f2 a with rfl | rfl <;> rcases f2 b with rfl | rfl <;> simp
lemma sg_cases (a : F2) : sg a = 1 ∨ sg a = -1 := by rcases f2 a with rfl | rfl <;> simp
variable {V : Type} [Fintype V] [DecidableEq V] {ι : Type} {w : (V → F2) → ℝ}

@[simp] lemma cfg_self (A : V → F2) : A + A = 0 := by ext; /-> x✝ : V  ⊢ (A + A) x✝ = 0 x✝ -/ simp
@[simp] lemma cfg_cancel (A B : V → F2) : A + B + B = A := by simp [add_assoc]
lemma cfg_add_eq (A B : V → F2) : A + B = 0 ↔ A = B :=
  ⟨fun h => by simpa using congrArg (· + B) h, fun h => by simp [h]⟩
def dl (v : V) : V → F2 := Pi.single v 1
lemma dl_inj {u v : V} : dl u = dl v ↔ u = v :=
  ⟨fun h => by by_contra n; simpa [dl, n] using congrFun h u, fun h => h ▸ rfl⟩
def ch (A σ : V → F2) : ℝ := sg (A ⬝ᵥ σ)
lemma ch_add (A B σ : V → F2) : ch (A + B) σ = ch A σ * ch B σ := by simp [ch, sg_add]
lemma ch_comm (A σ : V → F2) : ch A σ = ch σ A := by simp [ch, dotProduct_comm]
lemma ch_add' (A σ τ : V → F2) : ch A (σ + τ) = ch A σ * ch A τ := by simp [ch, sg_add]
@[simp] lemma ch_zero (σ : V → F2) : ch 0 σ = 1 := by simp [ch]
@[simp] lemma ch_dl (v : V) (σ) : ch (dl v) σ = sg (σ v) := by simp [ch, dl]
lemma ch_cases (A σ : V → F2) : ch A σ = 1 ∨ ch A σ = -1 := sg_cases _

def Z (w : (V → F2) → ℝ) (A : V → F2) : ℝ := ∑ σ, w σ * ch A σ

lemma Z_flip {A : V → F2} (τ) (h : ∀ σ, w (σ + τ) = w σ) (hA : A ⬝ᵥ τ = 1) : Z w A = 0 := by
  have := Equiv.sum_comp (Equiv.addRight τ) fun σ => w σ * ch A σ
  --> this : ∑ i, w ((Equiv.addRight τ) i) * ch A ((Equiv.addRight τ) i) = ∑ i, w i * ch A i
  have e : ch A τ = -1 := by simp [ch, hA]
  simp only [Equiv.coe_addRight, h, ch_add', e, mul_neg, mul_one, sum_neg_distrib] at this
  --> this : -∑ x, w x * ch A x = ∑ i, w i * ch A i
  unfold Z; /-> ⊢ ∑ σ, w σ * ch A σ = 0 -/ linarith

lemma Z_one (A : V → F2) : Z (fun _ => 1) A = Fintype.card (V → F2) * if A = 0 then 1 else 0 := by
  split_ifs with h
  --> h : A = 0  ⊢ Z (fun x => 1) A = ↑(Fintype.card (V → F2)) * 1
  · simp [Z, h]
  --> h : ¬A = 0  ⊢ Z (fun x => 1) A = ↑(Fintype.card (V → F2)) * 0
  · obtain ⟨v, hv⟩ := Function.ne_iff.1 h
    --> v : V;  hv : A v ≠ 0 v
    rw [Z_flip (dl v) (fun _ => rfl) (by simpa [dl] using (f2 _).resolve_left hv), mul_zero]

lemma Z_mul (w : (V → F2) → ℝ) (t : ℝ) (e A) :
    Z (fun σ => (1 + t * ch e σ) * w σ) A = Z w A + t * Z w (A + e) := by
  simp only [Z, mul_sum, ← sum_add_distrib, ch_add]; congr! 1; /-> a✝ : x✝ ∈ univ  ⊢ (1 + t * ch e x✝) * w x✝ * ch A x✝ = w x✝ * ch A x✝ + t * (w x✝ * (ch A x✝ * ch e x✝)) -/ ring

inductive Ferro : ((V → F2) → ℝ) → Prop
  | one : Ferro fun _ => 1
  | mul {f} (u v : V) {t : ℝ} : 0 ≤ t → t ≤ 1 → Ferro f → Ferro fun σ => (1 + t * ch (dl u + dl v) σ) * f σ

lemma ferro_prod (s : Finset ι) (u v : ι → V) {t : ι → ℝ} (h0 : ∀ i, 0 ≤ t i) (h1 : ∀ i, t i ≤ 1) :
    Ferro fun σ => ∏ i ∈ s, (1 + t i * ch (dl (u i) + dl (v i)) σ) := by
  induction s using Finset.cons_induction with
  --> ⊢ Ferro fun σ => ∏ i ∈ ∅, (1 + t i * ch (dl (u i) + dl (v i)) σ)
  | empty => exact .one
  --> a : ι;  h✝ : a ∉ s;  ih : Ferro fun σ => ∏ i ∈ s, (1 + t i * ch (dl (u i) + dl (v i)) σ)
  --> ⊢ Ferro fun σ => ∏ i ∈ cons a s h✝, (1 + t i * ch (dl (u i) + dl (v i)) σ)
  | cons a s _ ih => simp only [prod_cons]; /-> ⊢ Ferro fun σ => (1 + t a * ch (dl (u a) + dl (v a)) σ) * ∏ i ∈ s, (1 + t i * ch (dl (u i) + dl (v i)) σ) -/ exact ih.mul _ _ (h0 a) (h1 a)

lemma Ferro.nonneg (h : Ferro w) (A) : 0 ≤ Z w A := by
  induction h generalizing A with
  --> ⊢ 0 ≤ Z (fun x => 1) A
  | one => rw [Z_one]; /-> ⊢ 0 ≤ ↑(Fintype.card (V → F2)) * if A = 0 then 1 else 0 -/ positivity
  --> u v : V;  t✝ : ℝ;  h0 : 0 ≤ t✝;  a✝¹ : t✝ ≤ 1;  a✝ : Ferro f✝;  ih : ∀ (A : V → F2), 0 ≤ Z f✝ A
  --> ⊢ 0 ≤ Z (fun σ => (1 + t✝ * ch (dl u + dl v) σ) * f✝ σ) A
  | mul u v h0 _ _ ih => rw [Z_mul]; /-> ⊢ 0 ≤ Z f✝ A + t✝ * Z f✝ (A + (dl u + dl v)) -/ exact add_nonneg (ih _) (mul_nonneg h0 (ih _))

lemma Ferro.pos (h : Ferro w) : 0 < Z w 0 := by
  induction h with
  --> ⊢ 0 < Z (fun x => 1) 0
  | one => simp [Z_one]
  --> u v : V;  t✝ : ℝ;  h0 : 0 ≤ t✝;  a✝ : t✝ ≤ 1;  h : Ferro f✝;  ih : 0 < Z f✝ 0
  --> ⊢ 0 < Z (fun σ => (1 + t✝ * ch (dl u + dl v) σ) * f✝ σ) 0
  | mul u v h0 _ h ih => rw [Z_mul]; /-> ⊢ 0 < Z f✝ 0 + t✝ * Z f✝ (0 + (dl u + dl v)) -/ exact add_pos_of_pos_of_nonneg ih (mul_nonneg h0 (h.nonneg _))

lemma Ferro.odd (h : Ferro w) {A : V → F2} (hA : A ⬝ᵥ 1 = 1) : Z w A = 0 := by
  refine Z_flip 1 (fun σ => ?_) hA
  --> σ : V → F2  ⊢ w (σ + 1) = w σ
  induction h with
  --> ⊢ (fun x => 1) (σ + 1) = (fun x => 1) σ
  | one => rfl
  --> u v : V;  t✝ : ℝ;  h0 : 0 ≤ t✝;  a✝ : t✝ ≤ 1;  h : Ferro f✝;  ih : f✝ (σ + 1) = f✝ σ
  --> ⊢ (fun σ => (1 + t✝ * ch (dl u + dl v) σ) * f✝ σ) (σ + 1) = (fun σ => (1 + t✝ * ch (dl u + dl v) σ) * f✝ σ) σ
  | mul u v h0 _ h ih => simp [ih, ch_add, sg_add]

def Merge (φ : (V → F2) →+ (V → F2)) : Prop := ∀ v, ∃ u, φ (dl v) = dl u

inductive Sub : ((V → F2) → ℝ) → Prop
  | one : Sub fun B => if B = 0 then 1 else 0
  | mul {f} (u v : V) : Sub f → Sub fun B => f B + f (B + (dl u + dl v))

lemma Sub.nonneg (h : Sub w) (B) : 0 ≤ w B := by
  induction h generalizing B with
  --> ⊢ 0 ≤ (fun B => if B = 0 then 1 else 0) B
  | one => positivity
  --> u✝ v✝ : V;  a✝ : Sub f✝;  ih : ∀ (B : V → F2), 0 ≤ f✝ B
  --> ⊢ 0 ≤ (fun B => f✝ B + f✝ (B + (dl u✝ + dl v✝))) B
  | mul _ _ _ ih => exact add_nonneg (ih _) (ih _)

lemma Sub.rep (h : Sub w) : ∃ c : ℝ, 0 ≤ c ∧ ∃ φ, Merge φ ∧ ∀ B, w B = if φ B = 0 then c else 0 := by
  induction h with
  --> ⊢ ∃ c, 0 ≤ c ∧ ∃ φ, Merge φ ∧ ∀ (B : V → F2), (fun B => if B = 0 then 1 else 0) B = if φ B = 0 then c else 0
  | one => exact ⟨1, zero_le_one, .id _, fun v => ⟨v, rfl⟩, fun _ => rfl⟩
  | mul u v _ ih =>
    --> u v : V;  a✝ : Sub f✝
    --> ih : ∃ c, 0 ≤ c ∧ ∃ φ, Merge φ ∧ ∀ (B : V → F2), f✝ B = if φ B = 0 then c else 0
    --> ⊢ ∃ c, 0 ≤ c ∧ ∃ φ, Merge φ ∧ ∀ (B : V → F2), (fun B => f✝ B + f✝ (B + (dl u + dl v))) B = if φ B = 0 then c else 0
    obtain ⟨c, hc, φ, hφ, h⟩ := ih
    --> c : ℝ;  hc : 0 ≤ c;  φ : (V → F2) →+ V → F2;  hφ : Merge φ
    --> h : ∀ (B : V → F2), f✝ B = if φ B = 0 then c else 0
    obtain ⟨a, ha⟩ := hφ u
    --> a : V;  ha : φ (dl u) = dl a
    obtain ⟨b, hb⟩ := hφ v
    --> b : V;  hb : φ (dl v) = dl b
    simp only [h, map_add, ha, hb]
    --> ⊢ ∃ c_1, 0 ≤ c_1 ∧ ∃ φ_1, Merge φ_1 ∧ ∀ (B : V → F2), ((if φ B = 0 then c else 0) + if φ B + (dl a + dl b) = 0 then c else 0) = if φ_1 B = 0 then c_1 else 0
    by_cases e : a = b
    --> e : a = b
    · exact ⟨c + c, by positivity, φ, hφ, fun B => by simp [e, ite_add_ite]⟩
    --> e : ¬a = b
    refine ⟨c, hc, .mk' (fun B => φ B + φ B a • (dl a + dl b)) fun A B => by simp [add_smul]; /-> A B : V → F2  ⊢ φ A + φ B + (φ A a • dl a + φ B a • dl a + (φ A a • dl b + φ B a • dl b)) = φ A + (φ A a • dl a + φ A a • dl b) + (φ B + (φ B a • dl a + φ B a • dl b)) -/ abel,
      fun x => ?_, fun B => ?_⟩
    --> x : V  ⊢ ∃ u, (AddMonoidHom.mk' (fun B => φ B + φ B a • (dl a + dl b)) ⋯) (dl x) = dl u
    · obtain ⟨y, hy⟩ := hφ x
      --> y : V;  hy : φ (dl x) = dl y
      simp only [AddMonoidHom.mk'_apply, hy]
      --> ⊢ ∃ u, dl y + dl y a • (dl a + dl b) = dl u
      by_cases k : y = a
      --> k : y = a
      · exact ⟨b, by simp [k, dl, ← add_assoc]⟩
      --> k : ¬y = a
      · exact ⟨y, by simp [dl, k]⟩
    --> B : V → F2  ⊢ … = if (AddMonoidHom.mk' (fun B => φ B + φ B a • (dl a + dl b)) ⋯) B = 0 then c else 0
    · have k : (dl a + dl b) a = 1 := by simp [dl, e]
      simp only [AddMonoidHom.mk'_apply, cfg_add_eq]
      --> ⊢ ((if φ B = 0 then c else 0) + if φ B = dl a + dl b then c else 0) = if φ B = φ B a • (dl a + dl b) then c else 0
      rcases f2 (φ B a) with m | m
      --> m : φ B a = 0
      · have : φ B ≠ dl a + dl b := fun n => by rw [← n, m] at k; /-> k : 0 = 1;  n : φ B = dl a + dl b  ⊢ False -/ cases k
        simp [m, this]
      --> m : φ B a = 1
      · have : φ B ≠ 0 := fun n => by simp [n] at m
        simp [m, this]

lemma Ferro.switch0 (h : Ferro w) (A) (Λ : ((V → F2) → ℝ) →ₗ[ℝ] ℝ)
    (H : ∀ f, Sub f → 0 < f A → 0 ≤ Λ f) : 0 ≤ Λ fun B => Z w B * Z w (A + B) := by
  induction h generalizing A Λ with
  | one =>
    --> ⊢ 0 ≤ Λ fun B => Z (fun x => 1) B * Z (fun x => 1) (A + B)
    have e : (fun B => Z (fun _ => 1) B * Z (fun _ => 1) (A + B)) =
        (Fintype.card (V → F2) * Z (fun _ => 1) A) • fun B => if B = 0 then (1 : ℝ) else 0 := by
      ext B; /-> B : V → F2  ⊢ … = (… • fun B => if B = 0 then 1 else 0) B -/ by_cases k : B = 0 <;> simp [Z_one, k]
    --> e : (fun B => Z (fun x => 1) B * Z (fun x => 1) (A + B)) = (↑(Fintype.card (V → F2)) * Z (fun x => 1) A) • fun B => if B = 0 then 1 else 0
    rw [e, map_smul]
    --> ⊢ 0 ≤ (↑(Fintype.card (V → F2)) * Z (fun x => 1) A) • Λ fun B => if B = 0 then 1 else 0
    by_cases k : A = 0
    --> k : A = 0
    · exact mul_nonneg (mul_nonneg (by positivity) (Ferro.one.nonneg _)) (H _ .one (by simp [k]))
    --> k : ¬A = 0
    · simp [Z_one, k]
  | @mul w u v t h0 h1 _ ih =>
    --> u v : V;  t : ℝ;  h0 : 0 ≤ t;  h1 : t ≤ 1
    --> ih : ∀ (A : V → F2) (Λ : ((V → F2) → ℝ) →ₗ[ℝ] ℝ), (∀ (f : (V → F2) → ℝ), Sub f → 0 < f A → 0 ≤ Λ f) → 0 ≤ Λ fun B => Z w B * Z w (A + B)
    --> ⊢ 0 ≤ Λ fun B => Z (fun σ => (1 + t * ch (dl u + dl v) σ) * w σ) B * Z (fun σ => (1 + t * ch (dl u + dl v) σ) * w σ) (A + B)
    set e := dl u + dl v
    --> ⊢ 0 ≤ Λ fun B => Z (fun σ => (1 + t * ch e σ) * w σ) B * Z (fun σ => (1 + t * ch e σ) * w σ) (A + B)
    let Λ' := Λ ∘ₗ (LinearMap.id + LinearMap.funLeft ℝ ℝ (· + e))
    have a := ih A Λ H
    --> a : 0 ≤ Λ fun B => Z w B * Z w (A + B)
    have b := ih A Λ' fun f hf p => H _ (hf.mul u v) (add_pos_of_pos_of_nonneg p (hf.nonneg _))
    --> b : 0 ≤ Λ' fun B => Z w B * Z w (A + B)
    have c := ih (A + e) Λ' fun f hf p => H _ (hf.mul u v) (add_pos_of_nonneg_of_pos (hf.nonneg _) p)
    --> c : 0 ≤ Λ' fun B => Z w B * Z w (A + e + B)
    have := add_nonneg (add_nonneg (smul_nonneg (by nlinarith : 0 ≤ 1 - t ^ 2) a)
      (smul_nonneg (sq_nonneg t) b)) (smul_nonneg h0 c)
    --> this : 0 ≤ (((1 - t ^ 2) • Λ fun B => Z w B * Z w (A + B)) + t ^ 2 • Λ' fun B => Z w B * Z w (A + B)) + t • Λ' fun B => Z w B * Z w (A + e + B)
    simp only [Λ', LinearMap.comp_apply, ← Λ.map_smul, ← Λ.map_add] at this
    --> this : 0 ≤ Λ ((((1 - t ^ 2) • fun B => Z w B * Z w (A + B)) + t ^ 2 • (LinearMap.id + LinearMap.funLeft ℝ ℝ fun x => x + e) fun B => Z w B * Z w (A + B)) + t • (LinearMap.id + LinearMap.funLeft ℝ ℝ fun x => x + e) fun B => Z w B * Z w (A + e + B))
    refine this.trans_eq (congrArg _ (funext fun B => ?_))
    --> B : V → F2
    --> ⊢ ((((1 - t ^ 2) • fun B => Z w B * Z w (A + B)) + t ^ 2 • (LinearMap.id + LinearMap.funLeft ℝ ℝ fun x => x + e) fun B => Z w B * Z w (A + B)) + t • (LinearMap.id + LinearMap.funLeft ℝ ℝ fun x => x + e) fun B => Z w B * Z w (A + e + B)) B = …
    simp [Z_mul, ← add_assoc, add_right_comm A e B]; /-> ⊢ (1 - t ^ 2) * (Z w B * Z w (A + B)) + t ^ 2 * (Z w B * Z w (A + B)) + t ^ 2 * (Z w (B + e) * Z w (A + B + e)) + t * (Z w B * Z w (A + B + e)) + t * (Z w (B + e) * Z w (A + B)) = (Z w B + t * Z w (B + e)) * (Z w (A + B) + t * Z w (A + B + e)) -/ ring

/-- All the quadratic inequalities that come from the switching lemma. -/
theorem Ferro.switch (h : Ferro w) (A) (s : Finset ι) (c : ι → ℝ) (B : ι → V → F2)
    (H : ∀ φ, Merge φ → φ A = 0 → 0 ≤ ∑ i ∈ s, if φ (B i) = 0 then c i else 0) :
    0 ≤ ∑ i ∈ s, c i * (Z w (B i) * Z w (A + B i)) := by
  have := h.switch0 A (∑ i ∈ s, c i • LinearMap.proj (B i)) fun f hf p => by
    --> f : (V → F2) → ℝ;  hf : Sub f;  p : 0 < f A  ⊢ 0 ≤ (∑ i ∈ s, c i • LinearMap.proj (B i)) f
    obtain ⟨k, hk, φ, hφ, e⟩ := hf.rep
    --> k : ℝ;  hk : 0 ≤ k;  φ : (V → F2) →+ V → F2;  hφ : Merge φ
    --> e : ∀ (B : V → F2), f B = if φ B = 0 then k else 0
    simpa [e, sum_mul] using mul_nonneg (H φ hφ (by by_contra n; simp [e, n] at p)) hk
  --> this : 0 ≤ (∑ i ∈ s, c i • LinearMap.proj (B i)) fun B => Z w B * Z w (A + B)
  simpa only [LinearMap.sum_apply, LinearMap.smul_apply, LinearMap.proj_apply, smul_eq_mul] using this

lemma Ferro.gks (h : Ferro w) (A B) : Z w A * Z w B ≤ Z w 0 * Z w (B + A) := by
  simpa using h.switch (B + A) univ ![1, -1] ![0, A] fun φ _ _ => by
    --> φ : (V → F2) →+ V → F2;  x✝¹ : Merge φ;  x✝ : φ (B + A) = 0
    --> ⊢ 0 ≤ ∑ i, if φ (![0, A] i) = 0 then ![1, -1] i else 0
    simp [Fin.sum_univ_two]; /-> ⊢ 0 ≤ 1 + if φ A = 0 then -1 else 0 -/ split_ifs <;> simp

lemma Ferro.le (h : Ferro w) (A) : Z w A ≤ Z w 0 := by
  have := h.gks A A
  --> this : Z w A * Z w A ≤ Z w 0 * Z w (A + A)
  rw [cfg_self] at this
  --> this : Z w A * Z w A ≤ Z w 0 * Z w 0
  nlinarith [h.pos]

lemma Ferro.newman (h : Ferro w) (a : V) (S : Finset V) :
    Z w 0 * Z w (dl a + ∑ y ∈ S, dl y) ≤ ∑ b ∈ S, Z w (dl a + dl b) * Z w (∑ y ∈ S.erase b, dl y) := by
  have := h.switch (dl a + ∑ y ∈ S, dl y) (insertNone S) (·.elim (-1) 1) (·.elim 0 (dl a + dl ·)) fun φ hφ e => by
    --> φ : (V → F2) →+ V → F2;  hφ : Merge φ;  e : φ (dl a + ∑ y ∈ S, dl y) = 0
    --> ⊢ 0 ≤ ∑ i ∈ insertNone S, if φ (i.elim 0 fun x => dl a + dl x) = 0 then i.elim (-1) 1 else 0
    choose π hπ using hφ
    --> π : V → V;  hπ : ∀ (v : V), φ (dl v) = dl (π v)
    have : ∃ b ∈ S, π a = π b := by
      by_contra! n
      --> n : ∀ b ∈ S, π a ≠ π b  ⊢ False
      have := congrFun e (π a)
      --> this : φ (dl a + ∑ y ∈ S, dl y) (π a) = 0 (π a)
      simp only [map_add, map_sum, hπ, Pi.add_apply, Finset.sum_apply] at this
      --> this : dl (π a) (π a) + ∑ c ∈ S, dl (π c) (π a) = 0 (π a)
      rw [sum_eq_zero fun b hb => by simp [dl, n b hb]] at this
      --> this : dl (π a) (π a) + 0 = 0 (π a)
      simp [dl] at this
    simpa [hπ, cfg_add_eq, dl_inj, Finset.Nonempty] using this
  --> this : 0 ≤ ∑ i ∈ insertNone S, i.elim (-1) 1 * (Z w (i.elim 0 fun x => dl a + dl x) * Z w (dl a + ∑ y ∈ S, dl y + i.elim 0 fun x => dl a + dl x))
  simp at this
  --> this : Z w 0 * Z w (dl a + ∑ y ∈ S, dl y) ≤ ∑ x ∈ S, Z w (dl a + dl x) * Z w (dl a + ∑ y ∈ S, dl y + (dl a + dl x))
  refine this.trans_eq (sum_congr rfl fun b hb => ?_)
  --> b : V;  hb : b ∈ S  ⊢ Z w (dl a + dl b) * Z w (dl a + ∑ y ∈ S, dl y + (dl a + dl b)) = …
  rw [← add_sum_erase _ _ hb, ← add_assoc (dl a), add_right_comm, cfg_self, zero_add]

lemma Z_prod (w : (V → F2) → ℝ) (s : Finset ι) (t : ι → ℝ) (e : ι → V → F2) (A) :
    Z (fun σ => (∏ i ∈ s, (1 + t i * ch (e i) σ)) * w σ) A =
      ∑ S ∈ s.powerset, (∏ i ∈ S, t i) * Z w (A + ∑ i ∈ S, e i) := by
  have k (S : Finset ι) (σ) : ch (∑ i ∈ S, e i) σ = ∏ i ∈ S, ch (e i) σ := by
    induction S using Finset.cons_induction <;> simp [ch_add, *]
  simp only [Z, prod_one_add, sum_mul, mul_sum, ch_add, k, prod_mul_distrib]
  --> ⊢ ∑ x, ∑ i ∈ s.powerset, ((∏ x ∈ i, t x) * ∏ x_1 ∈ i, ch (e x_1) x) * w x * ch A x = ∑ x ∈ s.powerset, ∑ i, (∏ x ∈ x, t x) * (w i * (ch A i * ∏ i_1 ∈ x, ch (e i_1) i))
  rw [sum_comm]; congr! 2; /-> a✝¹ : x✝¹ ∈ s.powerset;  a✝ : x✝ ∈ univ  ⊢ ((∏ x ∈ x✝¹, t x) * ∏ x ∈ x✝¹, ch (e x) x✝) * w x✝ * ch A x✝ = (∏ x ∈ x✝¹, t x) * (w x✝ * (ch A x✝ * ∏ i ∈ x✝¹, ch (e i) x✝)) -/ ring

def Ex (w : (V → F2) → ℝ) (A : V → F2) : ℝ := Z w A / Z w 0

lemma Ex_smul (w : (V → F2) → ℝ) {c : ℝ} (hc : c ≠ 0) (A) : Ex (fun σ => c * w σ) A = Ex w A := by
  simp only [Ex, Z, mul_assoc, ← mul_sum, mul_div_mul_left _ _ hc]

lemma Ferro.prod_pos (h : Ferro w) (s : Finset ι) {t : ι → ℝ} (ht : ∀ i, 0 ≤ t i) (e : ι → V → F2) :
    0 < Z (fun σ => (∏ i ∈ s, (1 + t i * ch (e i) σ)) * w σ) 0 := by
  rw [Z_prod]
  --> ⊢ 0 < ∑ S ∈ s.powerset, (∏ i ∈ S, t i) * Z w (0 + ∑ i ∈ S, e i)
  exact sum_pos' (fun S _ => mul_nonneg (prod_nonneg fun i _ => ht i) (h.nonneg _)) ⟨∅, by simp [h.pos]⟩

lemma Ferro.mono (h : Ferro w) (s : Finset ι) {t : ι → ℝ} (ht : ∀ i, 0 ≤ t i) (e : ι → V → F2) (A) :
    Ex w A ≤ Ex (fun σ => (∏ i ∈ s, (1 + t i * ch (e i) σ)) * w σ) A := by
  rw [Ex, Ex, div_le_div_iff₀ h.pos (h.prod_pos s ht e), Z_prod, Z_prod, mul_sum, sum_mul]
  --> ⊢ ∑ i ∈ s.powerset, Z w A * ((∏ i ∈ i, t i) * Z w (0 + ∑ i ∈ i, e i)) ≤ ∑ i ∈ s.powerset, (∏ i ∈ i, t i) * Z w (A + ∑ i ∈ i, e i) * Z w 0
  refine sum_le_sum fun S _ => ?_
  --> S : Finset ι;  x✝ : S ∈ s.powerset
  --> ⊢ Z w A * ((∏ i ∈ S, t i) * Z w (0 + ∑ i ∈ S, e i)) ≤ (∏ i ∈ S, t i) * Z w (A + ∑ i ∈ S, e i) * Z w 0
  have := mul_le_mul_of_nonneg_left (h.gks (∑ i ∈ S, e i) A) (prod_nonneg (s := S) fun i _ => ht i)
  --> this : (∏ i ∈ S, t i) * (Z w (∑ i ∈ S, e i) * Z w A) ≤ (∏ i ∈ S, t i) * (Z w 0 * Z w (A + ∑ i ∈ S, e i))
  rw [zero_add]; /-> ⊢ Z w A * ((∏ i ∈ S, t i) * Z w (∑ i ∈ S, e i)) ≤ (∏ i ∈ S, t i) * Z w (A + ∑ i ∈ S, e i) * Z w 0 -/ linarith

def pin (w : (V → F2) → ℝ) (Y : Finset V) (σ : V → F2) : ℝ := (∏ y ∈ Y, (1 + 1 * ch (dl y) σ)) * w σ

lemma pin_eq (w : (V → F2) → ℝ) (Y σ) : pin w Y σ = if ∀ y ∈ Y, σ y = 0 then 2 ^ #Y * w σ else 0 := by
  have (a : F2) : 1 + sg a = if a = 0 then 2 else 0 := by rcases f2 a with rfl | rfl <;> norm_num
  simp [pin, this, prod_ite_zero]

lemma Ferro.le_pin (h : Ferro w) (a : V) {b Y} (hb : b ∈ Y) : Ex w (dl a + dl b) ≤ Ex (pin w Y) (dl a) := by
  refine (h.mono Y (fun _ => zero_le_one) dl _).trans_eq (congrArg (· / _) (sum_congr rfl fun σ _ => ?_))
  --> σ : V → F2;  x✝ : σ ∈ univ
  --> ⊢ (fun σ => (∏ i ∈ Y, (1 + 1 * ch (dl i) σ)) * w σ) σ * ch (dl a + dl b) σ = pin w Y σ * ch (dl a) σ
  change pin w Y σ * _ = _
  --> ⊢ pin w Y σ * ch (dl a + dl b) σ = pin w Y σ * ch (dl a) σ
  rw [pin_eq]; split_ifs with k
  --> k : ∀ y ∈ Y, σ y = 0  ⊢ 2 ^ #Y * w σ * ch (dl a + dl b) σ = 2 ^ #Y * w σ * ch (dl a) σ
  · simp [ch_add, k b hb]
  --> k : ¬∀ y ∈ Y, σ y = 0  ⊢ 0 * ch (dl a + dl b) σ = 0 * ch (dl a) σ
  · simp

lemma Ferro.pin_le (h : Ferro w) (a : V) (Y) : Ex (pin w Y) (dl a) ≤ ∑ b ∈ Y, Ex w (dl a + dl b) := by
  unfold Ex pin
  --> ⊢ Z (fun σ => (∏ y ∈ Y, (1 + 1 * ch (dl y) σ)) * w σ) (dl a) / Z (fun σ => (∏ y ∈ Y, (1 + 1 * ch (dl y) σ)) * w σ) 0 ≤ ∑ b ∈ Y, Z w (dl a + dl b) / Z w 0
  rw [← sum_div, div_le_div_iff₀ (h.prod_pos Y (fun _ => zero_le_one) dl) h.pos, Z_prod, Z_prod,
    mul_comm, mul_sum, sum_mul]
  --> ⊢ ∑ i ∈ Y.powerset, Z w 0 * ((∏ i ∈ i, 1) * Z w (dl a + ∑ i ∈ i, dl i)) ≤ ∑ i ∈ Y, Z w (dl a + dl i) * ∑ S ∈ Y.powerset, (∏ i ∈ S, 1) * Z w (0 + ∑ i ∈ S, dl i)
  simp only [prod_const_one, one_mul, zero_add]
  --> ⊢ ∑ x ∈ Y.powerset, Z w 0 * Z w (dl a + ∑ i ∈ x, dl i) ≤ ∑ x ∈ Y, Z w (dl a + dl x) * ∑ x ∈ Y.powerset, Z w (∑ i ∈ x, dl i)
  refine (sum_le_sum fun S _ => h.newman a S).trans ?_
  --> ⊢ ∑ i ∈ Y.powerset, ∑ b ∈ i, Z w (dl a + dl b) * Z w (∑ y ∈ i.erase b, dl y) ≤ …
  rw [sum_comm' (t' := Y) (s' := fun b => {S ∈ Y.powerset | b ∈ S}) (by aesop)]
  --> ⊢ ∑ y ∈ Y, ∑ x ∈ Y.powerset with y ∈ x, Z w (dl a + dl y) * Z w (∑ y ∈ x.erase y, dl y) ≤ …
  refine sum_le_sum fun b _ => ?_
  --> b : V;  x✝ : b ∈ Y
  --> ⊢ ∑ x ∈ Y.powerset with b ∈ x, Z w (dl a + dl b) * Z w (∑ y ∈ x.erase b, dl y) ≤ Z w (dl a + dl b) * …
  rw [← mul_sum]
  --> ⊢ Z w (dl a + dl b) * ∑ i ∈ Y.powerset with b ∈ i, Z w (∑ y ∈ i.erase b, dl y) ≤ …
  refine mul_le_mul_of_nonneg_left ?_ (h.nonneg _)
  --> ⊢ ∑ i ∈ Y.powerset with b ∈ i, Z w (∑ y ∈ i.erase b, dl y) ≤ ∑ x ∈ Y.powerset, Z w (∑ i ∈ x, dl i)
  rw [← sum_image (g := (erase · b)) (f := fun S => Z w (∑ y ∈ S, dl y))
    ((erase_injOn' b).mono (by aesop))]
  --> ⊢ ∑ x ∈ image (fun x => x.erase b) ({S ∈ Y.powerset | b ∈ S}), Z w (∑ y ∈ x, dl y) ≤ …
  exact sum_le_sum_of_subset_of_nonneg (by grind) fun _ _ _ => h.nonneg _

end
end Is

end

section -- Is.Torus



/-! The model on a torus, and its relation to the magnetisation with plus boundary conditions. -/
namespace Is
open Finset Filter
open Problem hiding box
noncomputable section

abbrev TS (L : ℕ) := Fin 3 → ZMod (L + 1)
def pr (L : ℕ) : Site →+ TS L := (Int.castAddHom _).compLeft _
variable {L n : ℕ} {t : Fin 3 → ℝ} {β : ℝ}
lemma pr_apply (x : Site) (i) : pr L x i = x i := rfl
@[simp] lemma pr_single (i) : pr L (Pi.single i 1) = Pi.single i 1 := by
  ext j; /-> j : Fin 3  ⊢ (pr L) (Pi.single i 1) j = Pi.single i 1 j -/ simp [pr_apply, Pi.single_apply]

lemma cast_ev (a b : ℤ) : ∀ᶠ L in atTop, (a : ZMod (L + 1)) = b → a = b := by
  filter_upwards [eventually_ge_atTop (b - a).natAbs] with L hL h
  rw [ZMod.intCast_eq_intCast_iff_dvd_sub] at h
  have := Int.eq_zero_of_dvd_of_natAbs_lt_natAbs h (by omega)
  omega

lemma pr_ev (s : Finset Site) : ∀ᶠ L in atTop, ∀ x ∈ s, ∀ y ∈ s, pr L x = pr L y → x = y := by
  simp only [eventually_all_finset]
  --> ⊢ ∀ i ∈ s, ∀ i_1 ∈ s, ∀ᶠ (x : ℕ) in atTop, (pr x) i = (pr x) i_1 → i = i_1
  intro x _ y _
  --> x : Site;  a✝¹ : x ∈ s;  y : Site;  a✝ : y ∈ s
  --> ⊢ ∀ᶠ (x_1 : ℕ) in atTop, (pr x_1) x = (pr x_1) y → x = y
  filter_upwards [eventually_all.2 fun i => cast_ev (x i) (y i)] with L h e
  --> L : ℕ;  h : ∀ (i : Fin 3), ↑(x i) = ↑(y i) → x i = y i;  e : (pr L) x = (pr L) y
  exact funext fun i => h i (congrFun e i)

def bd (e : TS L × Fin 3) : TS L → F2 := dl e.1 + dl (e.1 + Pi.single e.2 1)
def wt (t : Fin 3 → ℝ) (S : Finset (TS L × Fin 3)) (σ : TS L → F2) : ℝ := ∏ e ∈ S, (1 + t e.2 * ch (bd e) σ)
def GG (t : Fin 3 → ℝ) (y : TS L) : ℝ := Ex (wt t univ) (dl 0 + dl y)
def chi (t : Fin 3 → ℝ) (L : ℕ) : ℝ := ∑ y : TS L, GG t y
def Good (t : Fin 3 → ℝ) : Prop := ∀ i, 0 ≤ t i ∧ t i < 1

lemma Good.ferro (h : Good t) (S : Finset (TS L × Fin 3)) : Ferro (wt t S) :=
  ferro_prod S _ _ (fun e => (h e.2).1) fun e => (h e.2).2.le
lemma Good.G0 (h : Good t) (y : TS L) : 0 ≤ GG t y := div_nonneg ((h.ferro _).nonneg _) ((h.ferro _).nonneg _)
lemma Good.G1 (h : Good t) (y : TS L) : GG t y ≤ 1 := div_le_one_of_le₀ ((h.ferro _).le _) ((h.ferro _).nonneg _)

lemma Good.mono (h : Good t) {u} (hu : Good u) (le : ∀ i, t i ≤ u i) (y : TS L) : GG t y ≤ GG u y := by
  have p (i) : 0 < 1 - t i * u i := by nlinarith [h i, hu i]
  have q (i) : 0 < 1 - t i * t i := by nlinarith [h i]
  refine ((h.ferro univ).mono univ (fun e : TS L × Fin 3 => div_nonneg (sub_nonneg.2 (le e.2)) (p e.2).le) bd _).trans_eq ?_
  --> ⊢ Ex (fun σ => (∏ i, (1 + (u i.2 - t i.2) / (1 - t i.2 * u i.2) * ch (bd i) σ)) * wt t univ σ) (dl 0 + dl y) = GG u y
  rw [GG, ← Ex_smul (wt u univ) (prod_pos (s := univ) fun (e : TS L × Fin 3) _ => div_pos (q e.2) (p e.2)).ne']
  --> ⊢ … = Ex (fun σ => (∏ i, (1 - t i.2 * t i.2) / (1 - t i.2 * u i.2)) * wt u univ σ) (dl 0 + dl y)
  simp only [wt, ← prod_mul_distrib]
  --> ⊢ Ex (fun σ => ∏ x, (1 + (u x.2 - t x.2) / (1 - t x.2 * u x.2) * ch (bd x) σ) * (1 + t x.2 * ch (bd x) σ)) (dl 0 + dl y) = Ex (fun σ => ∏ x, (1 - t x.2 * t x.2) / (1 - t x.2 * u x.2) * (1 + u x.2 * ch (bd x) σ)) (dl 0 + dl y)
  congr! 3 with σ e
  --> σ : TS L → F2;  e : TS L × Fin 3;  a✝ : e ∈ univ
  --> ⊢ (1 + (u e.2 - t e.2) / (1 - t e.2 * u e.2) * ch (bd e) σ) * (1 + t e.2 * ch (bd e) σ) = (1 - t e.2 * t e.2) / (1 - t e.2 * u e.2) * (1 + u e.2 * ch (bd e) σ)
  rw [div_mul_eq_mul_div, div_mul_eq_mul_div, one_add_div (p _).ne', div_mul_eq_mul_div]
  --> ⊢ (1 - t e.2 * u e.2 + (u e.2 - t e.2) * ch (bd e) σ) * (1 + t e.2 * ch (bd e) σ) / (1 - t e.2 * u e.2) = (1 - t e.2 * t e.2) * (1 + u e.2 * ch (bd e) σ) / (1 - t e.2 * u e.2)
  congr 1
  --> ⊢ (1 - t e.2 * u e.2 + (u e.2 - t e.2) * ch (bd e) σ) * (1 + t e.2 * ch (bd e) σ) = (1 - t e.2 * t e.2) * (1 + u e.2 * ch (bd e) σ)
  rcases ch_cases (bd e) σ with k | k <;> rw [k] <;> ring

def th (β : ℝ) (i : Fin 3) : ℝ := (Real.exp (2 * β * coupling i) - 1) / (Real.exp (2 * β * coupling i) + 1)

lemma good_th (h : 0 ≤ β) : Good (th β) := fun i => by
  --> ⊢ 0 ≤ th β i ∧ th β i < 1
  have : 0 ≤ coupling i := by fin_cases i <;> norm_num [coupling]
  exact ⟨div_nonneg (by simp; positivity) (by positivity), (div_lt_one (by positivity)).2 (by linarith)⟩

lemma th_mono {γ : ℝ} (h : β ≤ γ) (i) : th β i ≤ th γ i := by
  have : 0 ≤ coupling i := by fin_cases i <;> norm_num [coupling]
  have : Real.exp (2 * β * coupling i) ≤ Real.exp (2 * γ * coupling i) := by gcongr
  rw [th, th, div_le_div_iff₀ (by positivity) (by positivity)]; /-> ⊢ (Real.exp (2 * β * coupling i) - 1) * (Real.exp (2 * γ * coupling i) + 1) ≤ (Real.exp (2 * γ * coupling i) - 1) * (Real.exp (2 * β * coupling i) + 1) -/ linarith

lemma wt_th (σ τ : TS L → F2) : wt (th β) univ τ =
    wt (th β) univ σ * Real.exp (β * ∑ e : TS L × Fin 3, coupling e.2 * (ch (bd e) τ - ch (bd e) σ)) := by
  simp only [wt, mul_sum, Real.exp_sum, ← prod_mul_distrib]
  --> ⊢ ∏ e, (1 + th β e.2 * ch (bd e) τ) = ∏ x, (1 + th β x.2 * ch (bd x) σ) * Real.exp (β * (coupling x.2 * (ch (bd x) τ - ch (bd x) σ)))
  congr! 1 with e
  --> e : TS L × Fin 3;  a✝ : e ∈ univ
  --> ⊢ 1 + th β e.2 * ch (bd e) τ = (1 + th β e.2 * ch (bd e) σ) * Real.exp (β * (coupling e.2 * (ch (bd e) τ - ch (bd e) σ)))
  rcases ch_cases (bd e) σ with a | a <;> rcases ch_cases (bd e) τ with b | b <;> rw [a, b, th]
  --> a : ch (bd e) σ = 1;  b : ch (bd e) τ = 1
  --> ⊢ 1 + (Real.exp (2 * β * coupling e.2) - 1) / (Real.exp (2 * β * coupling e.2) + 1) * 1 = (1 + (Real.exp (2 * β * coupling e.2) - 1) / (Real.exp (2 * β * coupling e.2) + 1) * 1) * Real.exp (β * (coupling e.2 * (1 - 1)))
  · simp
  --> a : ch (bd e) σ = 1;  b : ch (bd e) τ = -1
  --> ⊢ 1 + (Real.exp (2 * β * coupling e.2) - 1) / (Real.exp (2 * β * coupling e.2) + 1) * -1 = (1 + (Real.exp (2 * β * coupling e.2) - 1) / (Real.exp (2 * β * coupling e.2) + 1) * 1) * Real.exp (β * (coupling e.2 * (-1 - 1)))
  · rw [show β * (coupling e.2 * (-1 - 1)) = -(2 * β * coupling e.2) by ring, Real.exp_neg]; field_simp; /-> ⊢ Real.exp (2 * β * coupling e.2) * (Real.exp (2 * β * coupling e.2) + 1 + -…) = Real.exp (2 * β * coupling e.2) + 1 + … -/ ring
  --> a : ch (bd e) σ = -1;  b : ch (bd e) τ = 1
  --> ⊢ 1 + (Real.exp (2 * β * coupling e.2) - 1) / (Real.exp (2 * β * coupling e.2) + 1) * 1 = (1 + (Real.exp (2 * β * coupling e.2) - 1) / (Real.exp (2 * β * coupling e.2) + 1) * -1) * Real.exp (β * (coupling e.2 * (1 - -1)))
  · rw [show β * (coupling e.2 * (1 - -1)) = 2 * β * coupling e.2 by ring]; field_simp; /-> ⊢ Real.exp (2 * β * coupling e.2) + 1 + … = Real.exp (2 * β * coupling e.2) * (Real.exp (2 * β * coupling e.2) + 1 + -…) -/ ring
  --> a : ch (bd e) σ = -1;  b : ch (bd e) τ = -1
  --> ⊢ 1 + (Real.exp (2 * β * coupling e.2) - 1) / (Real.exp (2 * β * coupling e.2) + 1) * -1 = (1 + (Real.exp (2 * β * coupling e.2) - 1) / (Real.exp (2 * β * coupling e.2) + 1) * -1) * Real.exp (β * (coupling e.2 * (-1 - -1)))
  · simp

lemma mem_box {x : Site} : x ∈ Problem.box n ↔ ∀ i, -(n : ℤ) ≤ x i ∧ x i ≤ n := by simp [Problem.box]
lemma box_step {x : Site} (i) (h : x ∈ Problem.box n ∨ x + Pi.single i 1 ∈ Problem.box n) :
    x ∈ Problem.box (n + 1) ∧ x + Pi.single i 1 ∈ Problem.box (n + 1) := by
  simp only [mem_box, Pi.add_apply, Pi.single_apply, ← forall_and] at *
  --> h : (∀ (i : Fin 3), -↑n ≤ x i ∧ x i ≤ ↑n) ∨ ∀ (i_1 : Fin 3), (-↑n ≤ x i_1 + if i_1 = i then 1 else 0) ∧ (x i_1 + if i_1 = i then 1 else 0) ≤ ↑n
  --> ⊢ ∀ (x_1 : Fin 3), (-↑(n + 1) ≤ x x_1 ∧ x x_1 ≤ ↑(n + 1)) ∧ (-↑(n + 1) ≤ x x_1 + if x_1 = i then 1 else 0) ∧ (x x_1 + if x_1 = i then 1 else 0) ≤ ↑(n + 1)
  intro j
  --> j : Fin 3
  --> ⊢ (-↑(n + 1) ≤ x j ∧ x j ≤ ↑(n + 1)) ∧ (-↑(n + 1) ≤ x j + if j = i then 1 else 0) ∧ (x j + if j = i then 1 else 0) ≤ ↑(n + 1)
  rcases h with h | h <;> have := h j <;> omega
lemma box_succ {x : Site} (h : x ∈ Problem.box n) : x ∈ Problem.box (n + 1) := (box_step 0 (.inl h)).1

def ind (L : ℕ) (S : Finset Site) (y : TS L) : F2 := if ∃ x ∈ S, pr L x = y then 1 else 0

theorem dlr (hβ : 0 ≤ β) (inj : ∀ x ∈ Problem.box (n + 2), ∀ y ∈ Problem.box (n + 2), pr L x = pr L y → x = y)
    (Y : Finset (TS L)) (hY : ∀ x ∈ Problem.box (n + 1), pr L x ∈ Y ↔ x ∉ Problem.box n) :
    Ex (pin (wt (th β) univ) Y) (dl 0) = magnetisation β n := by
  have I {S x} (hS : S ⊆ Problem.box n) (hx : x ∈ Problem.box (n + 2)) : ind L S (pr L x) = if x ∈ S then 1 else 0 :=
    if_congr ⟨fun ⟨y, hy, e⟩ => inj y (box_succ (box_succ (hS hy))) x hx e ▸ hy, fun h => ⟨x, h, rfl⟩⟩ rfl rfl
  have J {S x} (hS : S ⊆ Problem.box n) (hx : x ∈ Problem.box (n + 2)) : sg (ind L S (pr L x)) = spin S x := by
    simp [I hS hx, spin, apply_ite sg]
  have W {S} (hS : S ⊆ Problem.box n) (σ : TS L → F2) (h : ∀ x ∈ Problem.box (n + 1), σ (pr L x) = 0) :
      wt (th β) univ (σ + ind L S) = wt (th β) univ σ * (weight β n S / weight β n ∅) := by
    rw [wt_th σ, weight, weight, ← Real.exp_sub, ← mul_sub, Fintype.sum_prod_type]
    --> ⊢ wt (th β) univ σ * Real.exp (β * ∑ x, ∑ y, coupling (x, y).2 * (ch (bd (x, y)) (σ + ind L S) - ch (bd (x, y)) σ)) = wt (th β) univ σ * Real.exp (β * (∑ x ∈ Problem.box (n + 1), ∑ i, coupling i * spin S x * spin S (x + Pi.single i 1) - ∑ x ∈ Problem.box (n + 1), ∑ i, coupling i * spin ∅ x * spin ∅ (x + Pi.single i 1)))
    simp only [← sum_sub_distrib, ch_add', ← mul_sub_one]
    --> ⊢ wt (th β) univ σ * Real.exp (β * ∑ x, ∑ x_1, coupling x_1 * (ch (bd (x, x_1)) σ * (ch (bd (x, x_1)) (ind L S) - 1))) = wt (th β) univ σ * Real.exp (β * ∑ x ∈ Problem.box (n + 1), ∑ x_1, (coupling x_1 * spin S x * spin S (x + Pi.single x_1 1) - coupling x_1 * spin ∅ x * spin ∅ (x + Pi.single x_1 1)))
    congr 3
    --> ⊢ ∑ x, ∑ x_1, coupling x_1 * (ch (bd (x, x_1)) σ * (ch (bd (x, x_1)) (ind L S) - 1)) = ∑ x ∈ Problem.box (n + 1), ∑ x_1, (coupling x_1 * spin S x * spin S (x + Pi.single x_1 1) - coupling x_1 * spin ∅ x * spin ∅ (x + Pi.single x_1 1))
    refine (sum_of_injOn (pr L) (fun x hx y hy => inj x (box_succ hx) y (box_succ hy)) (by simp)
      (fun y _ hy => sum_eq_zero fun i _ => ?_) fun x hx => sum_congr rfl fun i _ => ?_).symm
    --> y : TS L;  x✝¹ : y ∈ univ;  hy : y ∉ ⇑(pr L) '' ↑(Problem.box (n + 1));  i : Fin 3;  x✝ : i ∈ univ
    --> ⊢ coupling i * (ch (bd (y, i)) σ * (ch (bd (y, i)) (ind L S) - 1)) = 0
    · have a : ind L S y = 0 := if_neg fun ⟨x, hx, e⟩ => hy ⟨x, box_succ (hS hx), e⟩
      have b : ind L S (y + Pi.single i 1) = 0 := if_neg fun ⟨x, hx, e⟩ =>
        hy ⟨x - Pi.single i 1, (box_step i (.inr (by simpa using hS hx))).1, by simp [e]⟩
      simp [bd, ch_add, a, b]
    --> x : Site;  hx : x ∈ Problem.box (n + 1);  i : Fin 3;  x✝ : i ∈ univ
    --> ⊢ coupling i * spin S x * spin S (x + Pi.single i 1) - coupling i * spin ∅ x * spin ∅ (x + Pi.single i 1) = coupling i * (ch (bd ((pr L) x, i)) σ * (ch (bd ((pr L) x, i)) (ind L S) - 1))
    · obtain ⟨a, b⟩ := box_step i (.inl hx)
      --> a : x ∈ Problem.box (n + 1 + 1);  b : x + Pi.single i 1 ∈ Problem.box (n + 1 + 1)
      have e : pr L x + Pi.single i 1 = pr L (x + Pi.single i 1) := by simp
      simp only [bd, ch_add, ch_dl, e, J hS a, J hS b]
      --> ⊢ … = coupling i * (sg (σ ((pr L) x)) * sg (σ ((pr L) (x + Pi.single i 1))) * (spin S x * spin S (x + Pi.single i 1) - 1))
      by_cases k : x ∈ S ∨ x + Pi.single i 1 ∈ S
      --> k : x ∈ S ∨ x + Pi.single i 1 ∈ S
      · obtain ⟨a, b⟩ := box_step i (k.imp (hS ·) (hS ·))
        --> a : x ∈ Problem.box (n + 1);  b : x + Pi.single i 1 ∈ Problem.box (n + 1)
        rw [h _ a, h _ b]; simp [show ∀ x, spin ∅ x = 1 from fun _ => rfl]; /-> ⊢ … - coupling i = coupling i * … -/ ring
      --> k : ¬(x ∈ S ∨ x + Pi.single i 1 ∈ S)
      · rw [not_or] at k; /-> k : x ∉ S ∧ x + Pi.single i 1 ∉ S -/ simp [spin, k]
  have P {S} (hS : S ⊆ Problem.box n) (σ : TS L → F2) (h : ∀ x ∈ Problem.box n, σ (pr L x) = 0) :
      pin (wt (th β) univ) Y (σ + ind L S) = pin (wt (th β) univ) Y σ / weight β n ∅ * weight β n S := by
    have : ∀ y ∈ Y, ind L S y = 0 := fun y hy => if_neg fun ⟨x, hx, e⟩ => (hY x (box_succ (hS hx))).1 (e ▸ hy) (hS hx)
    simp +contextual only [pin_eq, Pi.add_apply, this, add_zero]
    --> ⊢ (if ∀ y ∈ Y, σ y = 0 then 2 ^ #Y * wt (th β) univ (σ + ind L S) else 0) = (if ∀ y ∈ Y, σ y = 0 then 2 ^ #Y * wt (th β) univ σ else 0) / weight β n ∅ * weight β n S
    split_ifs with k
    --> k : ∀ y ∈ Y, σ y = 0
    --> ⊢ 2 ^ #Y * wt (th β) univ (σ + ind L S) = 2 ^ #Y * wt (th β) univ σ / weight β n ∅ * weight β n S
    · rw [W hS σ fun x hx => (em _).elim (h x) fun m => k _ ((hY x hx).2 m)]; /-> ⊢ 2 ^ #Y * (wt (th β) univ σ * (weight β n S / weight β n ∅)) = … -/ ring
    --> k : ¬∀ y ∈ Y, σ y = 0  ⊢ 0 = 0 / weight β n ∅ * weight β n S
    · simp
  let T : Finset (TS L → F2) := {σ | ∀ x ∈ Problem.box n, σ (pr L x) = 0}
  have Q (F : (TS L → F2) → ℝ) : ∑ σ ∈ T, ∑ S ∈ (Problem.box n).powerset, F (σ + ind L S) = ∑ σ, F σ := by
    let s (σ : TS L → F2) := {x ∈ Problem.box n | σ (pr L x) = 1}
    rw [← sum_product']
    --> ⊢ ∑ x ∈ T ×ˢ (Problem.box n).powerset, F (x.1 + ind L x.2) = ∑ σ, F σ
    refine sum_nbij' (fun p => p.1 + ind L p.2) (fun σ => (σ + ind L (s σ), s σ)) (by simp) (fun σ _ => ?_)
      (fun p hp => ?_) (by simp) (by simp)
    --> σ : TS L → F2;  x✝ : σ ∈ univ  ⊢ (σ + ind L (s σ), s σ) ∈ T ×ˢ (Problem.box n).powerset
    · refine mem_product.2 ⟨mem_filter.2 ⟨mem_univ _, fun x hx => ?_⟩, by simp [s]⟩
      --> x : Site;  hx : x ∈ Problem.box n  ⊢ (σ + ind L (s σ), s σ).1 ((pr L) x) = 0
      rcases f2 (σ (pr L x)) with k | k <;> simp [s, I (filter_subset _ _) (box_succ (box_succ hx)), hx, k]
    --> p : (TS L → F2) × Finset Site;  hp : p ∈ T ×ˢ (Problem.box n).powerset
    --> ⊢ (p.1 + ind L p.2 + ind L (s (p.1 + ind L p.2)), s (p.1 + ind L p.2)) = p
    · simp only [T, mem_product, mem_filter_univ, mem_powerset] at hp
      --> hp : (∀ x ∈ Problem.box n, p.1 ((pr L) x) = 0) ∧ p.2 ⊆ Problem.box n
      have : s (p.1 + ind L p.2) = p.2 := by
        ext x
        --> x : Site  ⊢ x ∈ s (p.1 + ind L p.2) ↔ x ∈ p.2
        by_cases hx : x ∈ Problem.box n
        --> hx : x ∈ Problem.box n
        · simp [s, hx, I hp.2 (box_succ (box_succ hx)), hp.1 x hx]
        --> hx : x ∉ Problem.box n
        · simp [s, hx, mt (@hp.2 x) hx]
      simp [this]
  have R (A) (f : Finset Site → ℝ) (H : ∀ σ ∈ T, ∀ S ⊆ Problem.box n, ch A (σ + ind L S) = f S) :
      Z (pin (wt (th β) univ) Y) A = (∑ σ ∈ T, pin (wt (th β) univ) Y σ / weight β n ∅) *
        ∑ S ∈ (Problem.box n).powerset, f S * weight β n S := by
    rw [Z, ← Q, sum_mul_sum]
    --> ⊢ ∑ σ ∈ T, ∑ S ∈ (Problem.box n).powerset, pin (wt (th β) univ) Y (σ + ind L S) * ch A (σ + ind L S) = ∑ i ∈ T, ∑ j ∈ (Problem.box n).powerset, pin (wt (th β) univ) Y i / weight β n ∅ * (f j * weight β n j)
    congr! 2 with σ hσ S hS
    --> σ : TS L → F2;  hσ : σ ∈ T;  S : Finset Site;  hS : S ∈ (Problem.box n).powerset
    --> ⊢ … = pin (wt (th β) univ) Y σ / weight β n ∅ * (f S * weight β n S)
    rw [H σ hσ S (mem_powerset.1 hS), P (mem_powerset.1 hS) σ (mem_filter.1 hσ).2]; /-> ⊢ … * weight β n S * f S = pin (wt (th β) univ) Y σ / weight β n ∅ * (f S * weight β n S) -/ ring
  have z (n) : (0 : Site) ∈ Problem.box n := by simp [mem_box]
  have p : 0 < Z (pin (wt (th β) univ) Y) 0 := ((good_th hβ).ferro univ).prod_pos Y (fun _ => zero_le_one) dl
  rw [Ex, R (dl 0) (spin · 0) fun σ hσ S hS => by
    --> σ : TS L → F2;  hσ : σ ∈ T;  S : Finset Site;  hS : S ⊆ Problem.box n
    --> ⊢ ch (dl 0) (σ + ind L S) = spin S 0
    rw [ch_dl, ← (pr L).map_zero, Pi.add_apply, (mem_filter.1 hσ).2 0 (z _), zero_add, J hS (z _)]]
  --> ⊢ ((∑ σ ∈ T, pin (wt (th β) univ) Y σ / weight β n ∅) * ∑ S ∈ (Problem.box n).powerset, spin S 0 * weight β n S) / Z (pin (wt (th β) univ) Y) 0 = magnetisation β n
  rw [R 0 1 (by simp)] at p ⊢
  --> p : 0 < (∑ σ ∈ T, pin (wt (th β) univ) Y σ / weight β n ∅) * ∑ S ∈ (Problem.box n).powerset, 1 S * weight β n S
  --> ⊢ … / ((∑ σ ∈ T, pin (wt (th β) univ) Y σ / weight β n ∅) * ∑ S ∈ (Problem.box n).powerset, 1 S * weight β n S) = magnetisation β n
  rw [mul_div_mul_left _ _ (left_ne_zero_of_mul p.ne')]
  --> ⊢ (∑ S ∈ (Problem.box n).powerset, spin S 0 * weight β n S) / … = magnetisation β n
  simp [magnetisation]

theorem decay (hβ : 0 ≤ β) (ht : Good t) (le : ∀ i, t i ≤ th β i) (h : ¬Ordered β) {ε : ℝ} (hε : 0 < ε) :
    ∃ s : Finset Site, ∀ x ∉ s, ∀ᶠ L in atTop, GG t (pr L x) ≤ ε := by
  obtain ⟨n, hn⟩ : ∃ n, magnetisation β n < ε := by by_contra! k; /-> k : ∀ (n : ℕ), ε ≤ magnetisation β n  ⊢ False -/ exact h ⟨ε, hε, k⟩
  refine ⟨Problem.box n, fun x hx => ?_⟩
  --> x : Site;  hx : x ∉ Problem.box n
  filter_upwards [pr_ev (Problem.box (n + 2)), pr_ev (insert x (Problem.box (n + 1)))] with L a b
  --> L : ℕ;  a : ∀ x ∈ Problem.box (n + 2), ∀ y ∈ Problem.box (n + 2), (pr L) x = (pr L) y → x = y
  --> b : ∀ x_1 ∈ insert x (Problem.box (n + 1)), ∀ y ∈ insert x (Problem.box (n + 1)), (pr L) x_1 = (pr L) y → x_1 = y
  have k (y) (hy : y ∈ insert x (Problem.box (n + 1))) : pr L y ∈ ((Problem.box n).image (pr L))ᶜ ↔ y ∉ Problem.box n := by
    rw [mem_compl, not_iff_not, mem_image]
    --> ⊢ (∃ a ∈ Problem.box n, (pr L) a = (pr L) y) ↔ y ∈ Problem.box n
    exact ⟨fun ⟨z, hz, e⟩ => b z (mem_insert_of_mem (box_succ hz)) y hy e ▸ hz, fun h => ⟨y, h, rfl⟩⟩
  rw [← dlr hβ a _ fun y hy => k y (mem_insert_of_mem hy)] at hn
  --> hn : Ex (pin (wt (th β) univ) (image (⇑(pr L)) (Problem.box n))ᶜ) (dl 0) < ε
  exact (ht.mono (good_th hβ) le _).trans ((((good_th hβ).ferro _).le_pin 0 ((k x (by simp)).2 hx)).trans hn.le)

theorem diverge (hβ : 0 ≤ β) (ht : Good t) (le : ∀ i, th β i ≤ t i) (h : Ordered β) :
    Tendsto (chi t) atTop atTop := by
  obtain ⟨c, hc, h⟩ := h
  --> c : ℝ;  hc : 0 < c;  h : ∀ (n : ℕ), c ≤ magnetisation β n
  have (n : ℕ) : ∀ᶠ L in atTop, n * c ≤ ∑ y ∈ (Problem.box n).image (pr L), GG t y := by
    induction n with
    --> ⊢ ∀ᶠ (L : ℕ) in atTop, ↑0 * c ≤ ∑ y ∈ image (⇑(pr L)) (Problem.box 0), GG t y
    | zero => exact .of_forall fun L => by simpa using sum_nonneg fun y _ => ht.G0 y
    | succ n ih =>
      --> ih : ∀ᶠ (L : ℕ) in atTop, ↑n * c ≤ ∑ y ∈ image (⇑(pr L)) (Problem.box n), GG t y
      --> ⊢ ∀ᶠ (L : ℕ) in atTop, ↑(n + 1) * c ≤ ∑ y ∈ image (⇑(pr L)) (Problem.box (n + 1)), GG t y
      filter_upwards [ih, pr_ev (Problem.box (n + 2))] with L ih a
      --> L : ℕ;  ih : ↑n * c ≤ ∑ y ∈ image (⇑(pr L)) (Problem.box n), GG t y
      --> a : ∀ x ∈ Problem.box (n + 2), ∀ y ∈ Problem.box (n + 2), (pr L) x = (pr L) y → x = y
      have e := dlr hβ a ((Problem.box (n + 1)).image (pr L) \ (Problem.box n).image (pr L)) fun y hy => by
        --> y : Site;  hy : y ∈ Problem.box (n + 1)
        --> ⊢ (pr L) y ∈ image (⇑(pr L)) (Problem.box (n + 1)) \ image (⇑(pr L)) (Problem.box n) ↔ y ∉ Problem.box n
        rw [Finset.mem_sdiff, and_iff_right (mem_image_of_mem _ hy), not_iff_not, mem_image]
        --> ⊢ (∃ a ∈ Problem.box n, (pr L) a = (pr L) y) ↔ y ∈ Problem.box n
        exact ⟨fun ⟨z, hz, e⟩ => a z (box_succ (box_succ hz)) y (box_succ hy) e ▸ hz, fun h => ⟨y, h, rfl⟩⟩
      --> e : Ex (pin (wt (th β) univ) (image (⇑(pr L)) (Problem.box (n + 1)) \ image (⇑(pr L)) (Problem.box n))) (dl 0) = magnetisation β n
      have := (h n).trans (e.ge.trans ((((good_th hβ).ferro _).pin_le 0 _).trans
        (sum_le_sum fun y _ => (good_th hβ).mono ht le y)))
      --> this : c ≤ ∑ i ∈ image (⇑(pr L)) (Problem.box (n + 1)) \ image (⇑(pr L)) (Problem.box n), GG t i
      rw [sum_sdiff_eq_sub (image_subset_image fun _ => box_succ)] at this
      --> this : c ≤ ∑ x ∈ image (⇑(pr L)) (Problem.box (n + 1)), GG t x - ∑ x ∈ image (⇑(pr L)) (Problem.box n), GG t x
      push_cast; /-> ⊢ (↑n + 1) * c ≤ ∑ y ∈ image (⇑(pr L)) (Problem.box (n + 1)), GG t y -/ linarith
  refine tendsto_atTop.2 fun b => ?_
  --> b : ℝ  ⊢ ∀ᶠ (a : ℕ) in atTop, b ≤ chi t a
  obtain ⟨n, hn⟩ := exists_nat_ge (b / c)
  --> n : ℕ;  hn : b / c ≤ ↑n
  filter_upwards [this n] with L k
  --> L : ℕ;  k : ↑n * c ≤ ∑ y ∈ image (⇑(pr L)) (Problem.box n), GG t y  ⊢ b ≤ chi t L
  exact ((div_le_iff₀ hc).1 hn).trans (k.trans (sum_le_univ_sum_of_nonneg ht.G0))

section
variable {R : Type} [CommRing R] [DecidableEq R]
def zz (t : Fin 3 → ℝ) (S : Finset (Fin 3 → R)) (σ : (Fin 3 → R) → F2) : ℝ :=
  ∏ i, ∏ x ∈ S with x + Pi.single i 1 ∈ S, (1 + t i * (sg (σ x) * sg (σ (x + Pi.single i 1))))
def Aut (φ : Equiv.Perm (Fin 3 → R)) : Prop :=
  ∀ i, (∀ x, φ x + Pi.single i 1 = φ (x + Pi.single i 1)) ∨ ∀ x, φ (x + Pi.single i 1) + Pi.single i 1 = φ x

/-- Reflect the coordinates with `e i`, then translate. -/
def mov (e : Fin 3 → Bool) (a : Fin 3 → R) : Equiv.Perm (Fin 3 → R) :=
  .piCongrRight fun i => if e i then .subLeft (a i) else .addLeft (a i)
lemma mov_apply (e) (a x : Fin 3 → R) (i) : mov e a x i = if e i then a i - x i else a i + x i := by
  simp only [mov, Equiv.piCongrRight_apply, Pi.map_apply]; /-> ⊢ (if e i = true then Equiv.subLeft (a i) else Equiv.addLeft (a i)) (x i) = … -/ split_ifs <;> rfl
lemma aut_mov (e) (a : Fin 3 → R) : Aut (mov e a) := fun i => by
  --> ⊢ (∀ (x : Fin 3 → R), (mov e a) x + Pi.single i 1 = (mov e a) (x + Pi.single i 1)) ∨ ∀ (x : Fin 3 → R), (mov e a) (x + Pi.single i 1) + Pi.single i 1 = (mov e a) x
  refine (e i).dichotomy.imp (fun h x => ?_) fun h x => ?_ <;> ext j <;>
    by_cases k : j = i <;> simp [mov_apply, k, h] <;> ring

lemma Aut.zz {φ : Equiv.Perm (Fin 3 → R)} (h : Aut φ) {S T : Finset _} (k : ∀ x, φ x ∈ T ↔ x ∈ S) (σ) :
    zz t S (σ ∘ φ) = zz t T σ := by
  refine prod_congr rfl fun i _ => ?_
  --> i : Fin 3;  x✝ : i ∈ univ
  --> ⊢ ∏ x ∈ S with x + Pi.single i 1 ∈ S, (1 + t i * (sg ((σ ∘ ⇑φ) x) * sg ((σ ∘ ⇑φ) (x + Pi.single i 1)))) = ∏ x ∈ T with x + Pi.single i 1 ∈ T, (1 + t i * (sg (σ x) * sg (σ (x + Pi.single i 1))))
  rcases h i with h | h
  --> h : ∀ (x : Fin 3 → R), φ x + Pi.single i 1 = φ (x + Pi.single i 1)
  · exact prod_equiv φ (by simp [h, k]) (by simp [h])
  --> h : ∀ (x : Fin 3 → R), φ (x + Pi.single i 1) + Pi.single i 1 = φ x
  · exact prod_equiv ((Equiv.addRight (Pi.single i 1)).trans φ) (by simp [h, k, and_comm]) (by simp [h, mul_comm])
end

lemma wt_zz (σ : TS L → F2) : wt t univ σ = zz t univ σ := by
  simp [wt, zz, Fintype.prod_prod_type_right, bd, ch_add]

lemma Aut.sum {φ : Equiv.Perm (TS L)} (h : Aut φ) (F : (TS L → F2) → ℝ) :
    ∑ σ, wt t univ σ * F (σ ∘ φ) = ∑ σ, wt t univ σ * F σ :=
  Fintype.sum_equiv (φ.symm.arrowCongr (.refl _)) _ _ fun σ => by
    --> ⊢ wt t univ σ * F (σ ∘ ⇑φ) = wt t univ (((Equiv.symm φ).arrowCongr (Equiv.refl F2)) σ) * F (((Equiv.symm φ).arrowCongr (Equiv.refl F2)) σ)
    rw [wt_zz, wt_zz, ← h.zz (S := univ) (by simp)]; /-> ⊢ Is.zz t univ (σ ∘ ⇑φ) * F (σ ∘ ⇑φ) = Is.zz t univ … * … -/ rfl

lemma Ex_pair (u v : TS L) : Ex (wt t univ) (dl u + dl v) = GG t (v - u) := by
  have : Aut (Equiv.addRight u) := fun i => .inl fun x => add_right_comm _ _ _
  refine congrArg (· / _) (.trans ?_ (this.sum _))
  --> ⊢ Z (wt t univ) (dl u + dl v) = ∑ σ, wt t univ σ * ch (dl 0 + dl (v - u)) (σ ∘ ⇑(Equiv.addRight u))
  simp [Z, ch_add]

lemma pr_mov (e) (a x : Site) : pr L (mov e a x) = mov e (pr L a) (pr L x) := by ext; /-> x✝ : Fin 3  ⊢ (pr L) ((mov e a) x) x✝ = (mov e ((pr L) a)) ((pr L) x) x✝ -/ simp [mov_apply, pr_apply]

lemma GG_abs (x : Site) : GG t (pr L x) = GG t (pr L fun i => |x i|) := by
  obtain ⟨e, h⟩ : ∃ e, mov e 0 x = fun i => |x i| := ⟨fun i => x i < 0, by ext; simp [mov_apply]; /-> x✝ : Fin 3  ⊢ (if x x✝ < 0 then -x x✝ else x x✝) = |x x✝| -/ grind⟩
  have : mov e 0 0 = (0 : TS L) := by ext; /-> x✝ : Fin 3  ⊢ (mov e 0) 0 x✝ = 0 x✝ -/ simp [mov_apply]
  refine congrArg (· / _) (((aut_mov e 0).sum _).symm.trans ?_)
  --> ⊢ ∑ σ, wt t univ σ * ch (dl 0 + dl ((pr L) x)) (σ ∘ ⇑(mov e 0)) = Z (wt t univ) (dl 0 + dl ((pr L) fun i => |x i|))
  simp [Z, ch_add, ← h, pr_mov, this]

lemma Good.G00 (h : Good t) : GG t (0 : TS L) = 1 := by simp [GG, Ex, (h.ferro _).pos.ne']

theorem upper_of (hβ : 0 ≤ β) (h : Ordered β) : Upper β :=
  csInf_le ⟨0, by rintro x (rfl | h); exacts [zero_le_one, h.1]⟩ (.inr ⟨hβ, h⟩)

theorem lower_of (hβ : β ≤ 1) (ht : Good t) (le : ∀ i, th β i ≤ t i) (h : ¬Tendsto (chi t) atTop atTop) : Lower β := by
  refine le_csInf ⟨1, .inl rfl⟩ ?_
  --> ⊢ ∀ b ∈ insert 1 {β | 0 ≤ β ∧ Ordered β}, β ≤ b
  rintro x (rfl | k)
  --> ⊢ β ≤ 1
  · exact hβ
  --> x : ℝ;  k : x ∈ {β | 0 ≤ β ∧ Ordered β}  ⊢ β ≤ x
  · exact le_of_not_ge fun l => h (diverge k.1 ht (fun i => (th_mono l i).trans (le i)) k.2)

end
end Is

end

section -- Is.Spec


/-! The spectral representation of the two-point function, with its sum rule. -/
namespace Is
open Finset Matrix
noncomputable section
variable {Ω : Type} [Fintype Ω] [DecidableEq Ω] {L : ℕ}

lemma chain (T : Matrix Ω Ω ℝ) (m : ℕ) (n : Fin (m + 1)) (g : Ω → ℝ) (C : Matrix Ω Ω ℝ) :
    ∑ s : Fin (m + 1) → Ω, C (s (.last m)) (s 0) * (∏ j : Fin m, T (s j.castSucc) (s j.succ)) * g (s n) =
      trace (C * T ^ n.1 * diagonal g * T ^ (m - n)) := by
  induction m generalizing g C with
  | zero =>
    --> n : Fin (0 + 1)
    --> ⊢ ∑ s, (C (s (Fin.last 0)) (s 0) * ∏ j, T (s j.castSucc) (s j.succ)) * g (s n) = (C * T ^ ↑n * diagonal g * T ^ (0 - ↑n)).trace
    obtain rfl := Fin.eq_zero n
    --> ⊢ ∑ s, … * g (s 0) = (C * T ^ ↑0 * diagonal g * T ^ (0 - ↑0)).trace
    simp [← (Fin.consEquiv fun _ : Fin 1 => Ω).sum_comp, Fintype.sum_prod_type, trace]
  | succ m ih =>
    --> ih : ∀ (n : Fin (m + 1)) (g : Ω → ℝ) (C : Matrix Ω Ω ℝ), ∑ s, (C (s (Fin.last m)) (s 0) * ∏ j, T (s j.castSucc) (s j.succ)) * g (s n) = (C * T ^ ↑n * diagonal g * T ^ (m - ↑n)).trace
    --> n : Fin (m + 1 + 1)
    --> ⊢ ∑ s, (C (s (Fin.last (m + 1))) (s 0) * ∏ j, T (s j.castSucc) (s j.succ)) * g (s n) = (C * T ^ ↑n * diagonal g * T ^ (m + 1 - ↑n)).trace
    rw [← (Fin.consEquiv fun _ => Ω).sum_comp, Fintype.sum_prod_type_right]
    --> ⊢ ∑ y, ∑ x, (C ((Fin.consEquiv fun x => Ω) (x, y) (Fin.last (m + 1))) ((Fin.consEquiv fun x => Ω) (x, y) 0) * ∏ j, T ((Fin.consEquiv fun x => Ω) (x, y) j.castSucc) ((Fin.consEquiv fun x => Ω) (x, y) j.succ)) * g ((Fin.consEquiv fun x => Ω) (x, y) n) = …
    simp only [Fin.consEquiv_apply, ← Fin.succ_last, Fin.prod_univ_succ, Fin.cons_succ, Fin.cons_zero,
      Fin.castSucc_zero, ← Fin.succ_castSucc]
    --> ⊢ ∑ x, ∑ x_1, C (x (Fin.last m)) x_1 * (T x_1 (x 0) * ∏ x_2, T (x x_2.castSucc) (x x_2.succ)) * g (Fin.cons x_1 x n) = …
    cases n using Fin.cases with
    | zero =>
      --> ⊢ ∑ x, ∑ x_1, … * g (Fin.cons x_1 x 0) = (C * T ^ ↑0 * diagonal g * T ^ (m + 1 - ↑0)).trace
      refine (sum_congr rfl fun s _ => ?_).trans ((ih 0 1 (C * diagonal g * T)).trans (by simp [pow_succ', mul_assoc]))
      --> s : Fin (m + 1) → Ω;  x✝ : s ∈ univ
      --> ⊢ ∑ x, C (s (Fin.last m)) x * (T x (s 0) * ∏ x, T (s x.castSucc) (s x.succ)) * g (Fin.cons x s 0) = ((C * diagonal g * T) (s (Fin.last m)) (s 0) * ∏ j, T (s j.castSucc) (s j.succ)) * 1 (s 0)
      rw [mul_apply, sum_mul, sum_mul]; congr! 1; simp; /-> x✝ : Ω;  a✝ : x✝ ∈ univ  ⊢ C (s (Fin.last m)) x✝ * (T x✝ (s 0) * ∏ x, T (s x.castSucc) (s x.succ)) * g x✝ = C (s (Fin.last m)) x✝ * g x✝ * T x✝ (s 0) * ∏ x, T (s x.castSucc) (s x.succ) -/ ring
    | succ n =>
      --> n : Fin (m + 1)
      --> ⊢ ∑ x, ∑ x_1, … * g (Fin.cons x_1 x n.succ) = (C * T ^ ↑n.succ * diagonal g * T ^ (m + 1 - ↑n.succ)).trace
      refine (sum_congr rfl fun s _ => ?_).trans ((ih n g (C * T)).trans (by simp [pow_succ', mul_assoc]))
      --> s : Fin (m + 1) → Ω;  x✝ : s ∈ univ
      --> ⊢ ∑ x, C (s (Fin.last m)) x * (T x (s 0) * ∏ x, T (s x.castSucc) (s x.succ)) * g (Fin.cons x s n.succ) = ((C * T) (s (Fin.last m)) (s 0) * ∏ j, T (s j.castSucc) (s j.succ)) * g (s n)
      simp [mul_apply, sum_mul, mul_assoc]

lemma cycle (T : Matrix Ω Ω ℝ) (n : ZMod (L + 1)) (f g : Ω → ℝ) :
    ∑ s : ZMod (L + 1) → Ω, (∏ j, T (s j) (s (j + 1))) * (f (s 0) * g (s n)) =
      trace (diagonal f * T ^ n.val * diagonal g * T ^ (L + 1 - n.val)) := by
  have (n : Fin (L + 1)) : ∑ s : Fin (L + 1) → Ω, (∏ j, T (s j) (s (j + 1))) * (f (s 0) * g (s n)) =
      trace (diagonal f * T ^ n.val * diagonal g * T ^ (L + 1 - n.val)) := by
    rw [Nat.sub_add_comm n.is_le, pow_succ, ← mul_assoc, trace_mul_comm]
    --> ⊢ … = (T * (diagonal f * T ^ ↑n * diagonal g * T ^ (L - ↑n))).trace
    simp only [← mul_assoc, ← chain]
    --> ⊢ ∑ x, (∏ j, T (x j) (x (j + 1))) * f (x 0) * g (x n) = ∑ s, ((T * diagonal f) (s (Fin.last L)) (s 0) * ∏ j, T (s j.castSucc) (s j.succ)) * g (s n)
    congr! 1
    --> x✝ : Fin (L + 1) → Ω;  a✝ : x✝ ∈ univ
    --> ⊢ (∏ j, T (x✝ j) (x✝ (j + 1))) * f (x✝ 0) * g (x✝ n) = ((T * diagonal f) (x✝ (Fin.last L)) (x✝ 0) * ∏ j, T (x✝ j.castSucc) (x✝ j.succ)) * g (x✝ n)
    simp [Fin.prod_univ_castSucc, -mul_eq_mul_right_iff]; /-> ⊢ (∏ x, T (x✝ x.castSucc) (x✝ x.succ)) * T (x✝ (Fin.last L)) (x✝ 0) * f (x✝ 0) * g (x✝ n) = (T (x✝ (Fin.last L)) (x✝ 0) * f (x✝ 0) * ∏ x, T (x✝ x.castSucc) (x✝ x.succ)) * g (x✝ n) -/ ring
  exact this n

def ker (l : ℝ) (n : ZMod (L + 1)) : ℝ := l ^ n.val + l ^ (L + 1 - n.val)
def mass (l : ℝ) : ℝ := (l⁻¹ - l) / 2

def Rep (g : ZMod (L + 1) → ℝ) (m : ℝ) : Prop := ∀ (Λ : (ZMod (L + 1) → ℝ) →ₗ[ℝ] ℝ) (b : ℝ),
  (∀ l, 0 < l → l ≤ 1 → 0 ≤ Λ (ker l) + b * ((1 - l ^ (L + 1)) * mass l)) → 0 ≤ Λ g + b * m

variable {g g' : ZMod (L + 1) → ℝ} {m m' : ℝ} {ι : Type}
lemma Rep.smul (h : Rep g m) {c : ℝ} (hc : 0 ≤ c) (a : ∀ n, g' n = c * g n) (b : m' = c * m) : Rep g' m' := by
  intro Λ x H
  --> Λ : (ZMod (L + 1) → ℝ) →ₗ[ℝ] ℝ;  x : ℝ
  --> H : ∀ (l : ℝ), 0 < l → l ≤ 1 → 0 ≤ Λ (ker l) + x * ((1 - l ^ (L + 1)) * mass l)  ⊢ 0 ≤ Λ g' + x * m'
  rw [show g' = c • g from funext a, map_smul, b, smul_eq_mul]
  --> ⊢ 0 ≤ c * Λ g + x * (c * m)
  linarith [mul_nonneg hc (h Λ x H)]
lemma Rep.sum [Fintype ι] {g : ι → ZMod (L + 1) → ℝ} {m : ι → ℝ} (h : ∀ i, Rep (g i) (m i)) :
    Rep (fun n => ∑ i, g i n) (∑ i, m i) := by
  intro Λ x H
  --> Λ : (ZMod (L + 1) → ℝ) →ₗ[ℝ] ℝ;  x : ℝ
  --> H : ∀ (l : ℝ), 0 < l → l ≤ 1 → 0 ≤ Λ (ker l) + x * ((1 - l ^ (L + 1)) * mass l)
  --> ⊢ 0 ≤ (Λ fun n => ∑ i, g i n) + x * ∑ i, m i
  rw [← sum_fn, map_sum, mul_sum, ← sum_add_distrib]
  --> ⊢ 0 ≤ ∑ x_1, (Λ (g x_1) + x * m x_1)
  exact sum_nonneg fun i _ => h i Λ x H

lemma rep_pair {a b : ℝ} (ha : 0 < a) (hb : 0 < b) :
    Rep (fun n : ZMod (L + 1) => b ^ n.val * a ^ (L + 1 - n.val) + a ^ n.val * b ^ (L + 1 - n.val))
      (((b⁻¹ * a ^ (L + 2) + a⁻¹ * b ^ (L + 2)) - (b ^ 1 * a ^ L + a ^ 1 * b ^ L)) / 2) := by
  wlog h : b ≤ a
  --> this : ∀ {L : ℕ} {a b : ℝ}, 0 < a → 0 < b → b ≤ a → Rep (fun n => b ^ n.val * a ^ (L + 1 - n.val) + a ^ n.val * b ^ (L + 1 - n.val)) ((b⁻¹ * a ^ (L + 2) + a⁻¹ * b ^ (L + 2) - (b ^ 1 * a ^ L + a ^ 1 * b ^ L)) / 2)
  --> h : ¬b ≤ a
  · exact (this hb ha (le_of_not_ge h)).smul zero_le_one (fun _ => by ring) (by ring)
  --> h : b ≤ a
  obtain ⟨l, rfl⟩ : ∃ l, b = l * a := ⟨b / a, by field_simp⟩
  --> ⊢ Rep (fun n => (l * a) ^ n.val * a ^ (L + 1 - n.val) + a ^ n.val * (l * a) ^ (L + 1 - n.val)) (((l * a)⁻¹ * a ^ (L + 2) + a⁻¹ * (l * a) ^ (L + 2) - ((l * a) ^ 1 * a ^ L + a ^ 1 * (l * a) ^ L)) / 2)
  have hl : 0 < l := by nlinarith
  refine Rep.smul (g := ker l) (fun Λ x H => H l hl (by nlinarith)) (pow_pos ha (L + 1)).le (fun n => ?_) ?_
  --> n : ZMod (L + 1)
  --> ⊢ (l * a) ^ n.val * a ^ (L + 1 - n.val) + a ^ n.val * (l * a) ^ (L + 1 - n.val) = a ^ (L + 1) * ker l n
  · rw [← pow_mul_pow_sub a n.val_le, ker]; /-> ⊢ … = a ^ n.val * a ^ (L + 1 - n.val) * (l ^ n.val + l ^ (L + 1 - n.val)) -/ ring
  --> ⊢ … / 2 = a ^ (L + 1) * ((1 - l ^ (L + 1)) * mass l)
  · rw [mass]; field_simp; /-> ⊢ a ^ (L + 2) + l * (l * a) ^ (L + 2) - l * a ^ 2 * (l * a ^ L + (l * a) ^ L) = a * a ^ (L + 1) * (1 - l ^ (L + 1)) * (1 - l ^ 2) -/ ring

lemma rep_trace {T T' : Matrix Ω Ω ℝ} (h : T.PosSemidef) (k : T * T' = 1) (f : Ω → ℝ) :
    Rep (fun n : ZMod (L + 1) => trace (diagonal f * T ^ n.val * diagonal f * T ^ (L + 1 - n.val)))
      ((trace (diagonal f * T' * diagonal f * T ^ (L + 2)) - trace (diagonal f * T ^ 1 * diagonal f * T ^ L)) / 2) := by
  have p := (h.posDef_iff_isUnit.2 (IsUnit.of_mul_eq_one _ k)).eigenvalues_pos
  --> p : ∀ (i : Ω), 0 < ⋯.eigenvalues i
  obtain ⟨U, μ, p, e⟩ : ∃ (U : _) (μ : Ω → ℝ), (∀ a, 0 < μ a) ∧ T = Unitary.conjStarAlgAut ℝ _ U (diagonal μ) :=
    ⟨_, _, p, h.1.spectral_theorem⟩
  --> U : ↥(unitary (Matrix Ω Ω ℝ));  μ : Ω → ℝ;  p : ∀ (a : Ω), 0 < μ a
  --> e : T = ((Unitary.conjStarAlgAut ℝ (Matrix Ω Ω ℝ)) U) (diagonal μ)
  have tr (M : Matrix Ω Ω ℝ) : trace (Unitary.conjStarAlgAut ℝ _ U M) = trace M := by
    simp [trace_mul_cycle _ M]
  --> tr : ∀ (M : Matrix Ω Ω ℝ), (((Unitary.conjStarAlgAut ℝ (Matrix Ω Ω ℝ)) U) M).trace = M.trace
  generalize Unitary.conjStarAlgAut ℝ _ U = φ at *
  --> φ : Matrix Ω Ω ℝ ≃⋆ₐ[ℝ] Matrix Ω Ω ℝ;  e : T = φ (diagonal μ)
  --> tr : ∀ (M : Matrix Ω Ω ℝ), (φ M).trace = M.trace
  have e' : φ (diagonal fun a => (μ a)⁻¹) = T' :=
    left_inv_eq_right_inv (by simp [e, ← _root_.map_mul, (p _).ne']) k
  obtain ⟨F, hF⟩ := EquivLike.surjective φ (diagonal f)
  --> F : Matrix Ω Ω ℝ;  hF : φ F = diagonal f
  have s : star F = F := EquivLike.injective φ (by rw [map_star, hF]; /-> ⊢ star (diagonal f) = diagonal f -/ simp [star_eq_conjTranspose])
  have s (a b) : F b a = F a b := congrFun₂ s a b
  have q (u v : Ω → ℝ) : trace (F * diagonal u * F * diagonal v) = ∑ a, ∑ b, F a b ^ 2 / 2 * (u b * v a + u a * v b) := by
    simp only [mul_add, sum_add_distrib]
    --> ⊢ … = ∑ x, ∑ x_1, F x x_1 ^ 2 / 2 * (u x_1 * v x) + ∑ x, ∑ x_1, F x x_1 ^ 2 / 2 * (u x * v x_1)
    nth_rw 2 [sum_comm]
    --> ⊢ … = … + ∑ y, ∑ x, F x y ^ 2 / 2 * (u x * v y)
    simp only [← sum_add_distrib, trace, diag_apply, mul_diagonal, mul_apply (N := F), sum_mul]
    --> ⊢ ∑ i, ∑ i_1, F i i_1 * u i_1 * F i_1 i * v i = ∑ x, ∑ x_1, (F x x_1 ^ 2 / 2 * (u x_1 * v x) + F x_1 x ^ 2 / 2 * (u x_1 * v x))
    congr! 2 with a _ b; rw [s a b]; /-> a : Ω;  a✝¹ : a ∈ univ;  b : Ω;  a✝ : b ∈ univ  ⊢ F a b * u b * F a b * v a = F a b ^ 2 / 2 * (u b * v a) + F a b ^ 2 / 2 * (u b * v a) -/ ring
  simp only [← hF, ← e', e, ← _root_.map_pow, ← _root_.map_mul, tr, diagonal_pow, q, ← sum_sub_distrib, sum_div]
  --> ⊢ Rep (fun n => ∑ a, ∑ b, F a b ^ 2 / 2 * ((μ ^ n.val) b * (μ ^ (L + 1 - n.val)) a + (μ ^ n.val) a * (μ ^ (L + 1 - n.val)) b)) (∑ x, ∑ i, (F x i ^ 2 / 2 * ((μ i)⁻¹ * (μ ^ (L + 2)) x + (μ x)⁻¹ * (μ ^ (L + 2)) i) - F x i ^ 2 / 2 * ((μ ^ 1) i * (μ ^ L) x + (μ ^ 1) x * (μ ^ L) i)) / 2)
  exact .sum fun a => .sum fun b => (rep_pair (p a) (p b)).smul (c := F a b ^ 2 / 2) (by positivity)
    (fun _ => rfl) (by simp only [Pi.pow_apply]; /-> a b : Ω  ⊢ (F a b ^ 2 / 2 * ((μ b)⁻¹ * μ a ^ (L + 2) + (μ a)⁻¹ * μ b ^ (L + 2)) - F a b ^ 2 / 2 * (μ b ^ 1 * μ a ^ L + μ a ^ 1 * μ b ^ L)) / 2 = F a b ^ 2 / 2 * (((μ b)⁻¹ * μ a ^ (L + 2) + (μ a)⁻¹ * μ b ^ (L + 2) - (μ b ^ 1 * μ a ^ L + μ a ^ 1 * μ b ^ L)) / 2) -/ ring)

def kron : (Ω → Matrix F2 F2 ℝ) →* Matrix (Ω → F2) (Ω → F2) ℝ where
  toFun M := of fun a b => ∏ y, M y (a y) (b y)
  map_one' := by ext a b; /-> a b : Ω → F2  ⊢ of (fun a b => ∏ y, 1 y (a y) (b y)) a b = 1 a b -/ simp [one_apply, prod_ite_zero, funext_iff]
  map_mul' M N := by ext a b; /-> a b : Ω → F2  ⊢ of (fun a b => ∏ y, (M * N) y (a y) (b y)) a b = ((of fun a b => ∏ y, M y (a y) (b y)) * of fun a b => ∏ y, N y (a y) (b y)) a b -/ simp [mul_apply, ← prod_mul_distrib, Fintype.prod_sum]
lemma kron_apply (M : Ω → Matrix F2 F2 ℝ) (a b) : kron M a b = ∏ y, M y (a y) (b y) := rfl
lemma sum_f2 (f : F2 → ℝ) : ∑ a, f a = f 0 + f 1 := Fin.sum_univ_two f
def vmat (t : ℝ) : Matrix F2 F2 ℝ := of fun a b => 1 + t * (sg a * sg b)
def zmat (x : Ω) : Matrix (Ω → F2) (Ω → F2) ℝ := diagonal fun a => sg (a x)

lemma zmat_eq (x : Ω) : zmat x = kron fun y => if y = x then diagonal sg else 1 := by
  have (y : Ω) (a b : F2) : (if y = x then diagonal sg else 1 : Matrix F2 F2 ℝ) a b = if a = b then if y = x then sg a else 1 else 0 := by
    by_cases h : y = x
    --> h : y = x
    · rw [if_pos h, if_pos h]; /-> ⊢ diagonal sg a b = if a = b then sg a else 0 -/ rfl
    --> h : ¬y = x
    · rw [if_neg h, if_neg h]; /-> ⊢ 1 a b = if a = b then 1 else 0 -/ rfl
  ext a b; /-> a b : Ω → F2  ⊢ zmat x a b = kron (fun y => if y = x then diagonal sg else 1) a b -/ simp [zmat, kron_apply, this, prod_ite_zero, diagonal_apply, funext_iff]

def Transfer (T : Matrix (Ω → F2) (Ω → F2) ℝ) (c : ℝ) : Prop := T.PosSemidef ∧ ∃ T', T * T' = 1 ∧ ∀ x y,
  T * zmat x * T' * zmat y * T - zmat y * T * zmat x = if x = y then (2 : ℝ) • (c • T - zmat x * T * zmat x) else 0

lemma transfer_v {t : ℝ} (h : 0 < t) : Transfer (kron fun _ : Ω => vmat t) ((t + t⁻¹) / 2) := by
  let u := (1 / 4 : ℝ) • vmat t⁻¹
  have a : vmat t * u = 1 := by
    ext a b
    --> a b : F2  ⊢ (vmat t * u) a b = 1 a b
    rcases f2 a with rfl | rfl <;> rcases f2 b with rfl | rfl <;> simp [u, vmat, mul_apply, sum_f2] <;> field_simp <;> ring
  have b := mul_eq_one_comm.1 a
  --> b : u * vmat t = 1
  refine ⟨?_, kron fun _ => u, ?_, fun x y => ?_⟩
  --> ⊢ (kron fun x => vmat t).PosSemidef
  · let B : Matrix F2 F2 ℝ := of fun a b => if a = 0 then 1 else √t * sg b
    have : vmat t = Bᵀ * B := by ext a b; simp [vmat, B, mul_apply, sum_f2]; /-> a b : F2  ⊢ t * (sg a * sg b) = √t * sg a * (√t * sg b) -/ rw [mul_mul_mul_comm, Real.mul_self_sqrt h.le]
    exact (congrArg kron (funext fun _ : Ω => this)).trans (kron.map_mul (fun _ => Bᵀ) fun _ => B) ▸
      posSemidef_conjTranspose_mul_self (kron fun _ => B)
  --> ⊢ ((kron fun x => vmat t) * kron fun x => u) = 1
  · rw [← kron.map_mul, ← kron.map_one]; /-> ⊢ kron ((fun x => vmat t) * fun x => u) = kron 1 -/ exact congrArg _ (funext fun _ => a)
  --> x y : Ω
  --> ⊢ (((kron fun x => vmat t) * zmat x * kron fun x => u) * zmat y * kron fun x => vmat t) - (zmat y * kron fun x => vmat t) * zmat x = if x = y then 2 • ((((t + t⁻¹) / 2) • kron fun x => vmat t) - (zmat x * kron fun x => vmat t) * zmat x) else 0
  split_ifs with e
  --> e : x = y
  --> ⊢ (((kron fun x => vmat t) * zmat x * kron fun x => u) * zmat y * kron fun x => vmat t) - (zmat y * kron fun x => vmat t) * zmat x = 2 • ((((t + t⁻¹) / 2) • kron fun x => vmat t) - (zmat x * kron fun x => vmat t) * zmat x)
  · subst e
    --> ⊢ (… * zmat x * kron fun x => vmat t) - … = 2 • ((((t + t⁻¹) / 2) • kron fun x => vmat t) - (zmat x * kron fun x => vmat t) * zmat x)
    simp only [zmat_eq, ← kron.map_mul]
    --> ⊢ kron (((((fun x => vmat t) * fun y => if y = x then diagonal sg else 1) * fun x => u) * fun y => if y = x then diagonal sg else 1) * fun x => vmat t) - kron (((fun y => if y = x then diagonal sg else 1) * fun x => vmat t) * fun y => if y = x then diagonal sg else 1) = 2 • (… - kron (((fun y => if y = x then diagonal sg else 1) * fun x => vmat t) * fun y => if y = x then diagonal sg else 1))
    ext p q
    --> p q : Ω → F2  ⊢ (… - …) p q = (2 • …) p q
    have (M : Ω → Matrix F2 F2 ℝ) (k : ∀ y ≠ x, M y = vmat t) :
        kron M p q = M x (p x) (q x) * ∏ y ∈ univ.erase x, vmat t (p y) (q y) := by
      rw [kron_apply, ← mul_prod_erase _ _ (mem_univ x)]
      --> ⊢ M x (p x) (q x) * ∏ x ∈ univ.erase x, M x (p x) (q x) = …
      exact congrArg _ (prod_congr rfl fun y hy => by rw [k y (ne_of_mem_erase hy)])
    simp only [Matrix.sub_apply, Matrix.smul_apply]
    --> ⊢ kron … p q - kron … p q = 2 • (((t + t⁻¹) / 2) • kron (fun x => vmat t) p q - kron … p q)
    iterate 3 rw [this _ fun y hy => by simp [hy, a]]
    --> ⊢ … x (p x) (q x) * ∏ y ∈ univ.erase x, vmat t (p y) (q y) - … x (p x) (q x) * ∏ y ∈ univ.erase x, vmat t (p y) (q y) = 2 • (((t + t⁻¹) / 2) • (vmat t (p x) (q x) * ∏ y ∈ univ.erase x, vmat t (p y) (q y)) - … x (p x) (q x) * ∏ y ∈ univ.erase x, vmat t (p y) (q y))
    simp only [Pi.mul_apply, if_true]
    --> ⊢ (vmat t * diagonal sg * u * diagonal sg * vmat t) (p x) (q x) * … - (diagonal sg * vmat t * diagonal sg) (p x) (q x) * … = 2 • (… - (diagonal sg * vmat t * diagonal sg) (p x) (q x) * …)
    generalize ∏ y ∈ univ.erase x, vmat t (p y) (q y) = r
    --> r : ℝ  ⊢ … * r - … * r = 2 • (((t + t⁻¹) / 2) • (vmat t (p x) (q x) * r) - … * r)
    rcases f2 (p x) with i | i <;> rcases f2 (q x) with j | j <;> simp [i, j, u, vmat, mul_apply, sum_f2] <;> field_simp <;> ring
  --> e : ¬x = y
  --> ⊢ (((kron fun x => vmat t) * zmat x * kron fun x => u) * zmat y * kron fun x => vmat t) - (zmat y * kron fun x => vmat t) * zmat x = 0
  · simp only [zmat_eq, ← kron.map_mul, sub_eq_zero]
    --> ⊢ kron (((((fun x => vmat t) * fun y => if y = x then diagonal sg else 1) * fun x => u) * fun y_1 => if y_1 = y then diagonal sg else 1) * fun x => vmat t) = kron (((fun y_1 => if y_1 = y then diagonal sg else 1) * fun x => vmat t) * fun y => if y = x then diagonal sg else 1)
    refine congrArg _ (funext fun z => ?_)
    --> z : Ω
    --> ⊢ (((((fun x => vmat t) * fun y => if y = x then diagonal sg else 1) * fun x => u) * fun y_1 => if y_1 = y then diagonal sg else 1) * fun x => vmat t) z = (((fun y_1 => if y_1 = y then diagonal sg else 1) * fun x => vmat t) * fun y => if y = x then diagonal sg else 1) z
    simp only [Pi.mul_apply]
    --> ⊢ ((vmat t * if z = x then diagonal sg else 1) * u * if z = y then diagonal sg else 1) * vmat t = (if z = y then diagonal sg else 1) * vmat t * if z = x then diagonal sg else 1
    split_ifs with i j
    --> i : z = x;  j : z = y
    --> ⊢ vmat t * diagonal sg * u * diagonal sg * vmat t = diagonal sg * vmat t * diagonal sg
    · exact (e (i ▸ j)).elim
    --> i : z = x;  j : ¬z = y  ⊢ vmat t * diagonal sg * u * 1 * vmat t = 1 * vmat t * diagonal sg
    · simp [mul_assoc, b]
    --> i : ¬z = x;  h✝ : z = y  ⊢ vmat t * 1 * u * diagonal sg * vmat t = diagonal sg * vmat t * 1
    all_goals simp [a]

lemma Transfer.conj {T : Matrix (Ω → F2) _ ℝ} {c} (h : Transfer T c) (d : (Ω → F2) → ℝ) (hd : ∀ a, d a ≠ 0) :
    Transfer (diagonal d * T * diagonal d) c := by
  obtain ⟨p, T', k, h⟩ := h
  --> p : T.PosSemidef;  T' : Matrix (Ω → F2) (Ω → F2) ℝ;  k : T * T' = 1
  --> h : ∀ (x y : Ω), T * zmat x * T' * zmat y * T - zmat y * T * zmat x = if x = y then 2 • (c • T - zmat x * T * zmat x) else 0
  have a : diagonal d * diagonal d⁻¹ = 1 := by simp [hd]
  have b := mul_eq_one_comm.1 a
  --> b : diagonal d⁻¹ * diagonal d = 1
  have e (x : Ω) : Commute (zmat x) (diagonal d) := commute_diagonal _ _
  refine ⟨by simpa using p.conjTranspose_mul_mul_same (diagonal d), diagonal d⁻¹ * T' * diagonal d⁻¹, ?_, fun x y => ?_⟩
  --> ⊢ diagonal d * T * diagonal d * (diagonal d⁻¹ * T' * diagonal d⁻¹) = 1
  · simp only [← mul_assoc, mul_assoc _ (diagonal d) (diagonal d⁻¹), a, mul_one, mul_assoc _ T T', k]
  --> x y : Ω
  --> ⊢ diagonal d * T * diagonal d * zmat x * (diagonal d⁻¹ * T' * diagonal d⁻¹) * zmat y * (diagonal d * T * diagonal d) - zmat y * (diagonal d * T * diagonal d) * zmat x = if x = y then 2 • (c • (diagonal d * T * diagonal d) - zmat x * (diagonal d * T * diagonal d) * zmat x) else 0
  have e1 (x : Ω) (M : Matrix (Ω → F2) _ ℝ) := (e x).right_comm M
  --> e1 : ∀ (x : Ω) (M : Matrix (Ω → F2) (Ω → F2) ℝ), M * zmat x * diagonal d = M * diagonal d * zmat x
  have e2 (x : Ω) (M : Matrix (Ω → F2) (Ω → F2) ℝ) : M * diagonal d * zmat x * diagonal d⁻¹ = M * zmat x := by
    rw [← e1, mul_assoc, a, mul_one]
  simpa only [mul_sub, sub_mul, mul_ite, ite_mul, mul_zero, zero_mul, mul_smul_comm, smul_mul_assoc, ← mul_assoc,
    e1, e2, (e _).eq, mul_assoc _ (diagonal d⁻¹) (diagonal d), b, mul_one] using congrArg (diagonal d * · * diagonal d) (h x y)

lemma Transfer.rep {T : Matrix (Ω → F2) _ ℝ} {c e} (h : Transfer T c) (he : ∀ x, trace (zmat x * T * zmat x * T ^ L) = e)
    (s : Finset ι) (w : ι → ℝ) (y : ι → Ω) :
    Rep (fun n : ZMod (L + 1) => ∑ i ∈ s, ∑ j ∈ s, w i * w j * trace (zmat (y j) * T ^ n.val * zmat (y i) * T ^ (L + 1 - n.val)))
      (∑ i ∈ s, ∑ j ∈ s, w i * w j * if y j = y i then c * trace (T ^ (L + 1)) - e else 0) := by
  obtain ⟨p, T', k, h⟩ := h
  --> p : T.PosSemidef;  T' : Matrix (Ω → F2) (Ω → F2) ℝ;  k : T * T' = 1
  --> h : ∀ (x y : Ω), T * zmat x * T' * zmat y * T - zmat y * T * zmat x = if x = y then 2 • (c • T - zmat x * T * zmat x) else 0
  have a : (diagonal fun a : Ω → F2 => ∑ i ∈ s, w i * sg (a (y i))) = ∑ i ∈ s, w i • zmat (y i) := by
    ext a b; /-> a b : Ω → F2  ⊢ diagonal (fun a => ∑ i ∈ s, w i * sg (a (y i))) a b = (∑ i ∈ s, w i • zmat (y i)) a b -/ simp [Matrix.sum_apply, zmat, diagonal_apply]
  refine (rep_trace p k fun a => ∑ i ∈ s, w i * sg (a (y i))).smul zero_le_one (fun n => ?_) ?_ <;>
    simp only [a, one_mul, sum_mul, mul_sum, trace_sum, mul_smul_comm, smul_mul_assoc, trace_smul, smul_eq_mul, ← mul_assoc]
  --> ⊢ … = (∑ x ∈ s, ∑ x_1 ∈ s, w x * w x_1 * (zmat (y x_1) * T' * zmat (y x) * T ^ (L + 2)).trace - ∑ x ∈ s, ∑ x_1 ∈ s, w x * w x_1 * (zmat (y x_1) * T ^ 1 * zmat (y x) * T ^ L).trace) / 2
  nth_rw 3 [sum_comm]
  --> ⊢ … = (… - ∑ y_1 ∈ s, ∑ x ∈ s, w x * w y_1 * (zmat (y y_1) * T ^ 1 * zmat (y x) * T ^ L).trace) / 2
  simp only [← sum_sub_distrib, sum_div, pow_one]
  --> ⊢ … = ∑ x ∈ s, ∑ i ∈ s, (w x * w i * (zmat (y i) * T' * zmat (y x) * T ^ (L + 2)).trace - w i * w x * (zmat (y x) * T * zmat (y i) * T ^ L).trace) / 2
  congr! 2 with i _ j
  --> i : ι;  a✝¹ : i ∈ s;  j : ι;  a✝ : j ∈ s
  --> ⊢ (w i * w j * …) = (w i * w j * (zmat (y j) * T' * zmat (y i) * T ^ (L + 2)).trace - w j * w i * (zmat (y i) * T * zmat (y j) * T ^ L).trace) / 2
  have := congrArg (fun M => trace (M * T ^ L)) (h (y j) (y i))
  --> this : ((T * zmat (y j) * T' * zmat (y i) * T - zmat (y i) * T * zmat (y j)) * T ^ L).trace = ((if y j = y i then 2 • (c • T - zmat (y j) * T * zmat (y j)) else 0) * T ^ L).trace
  rw [pow_succ _ (L + 1), ← mul_assoc _ _ T, trace_mul_comm _ T, pow_succ']
  --> ⊢ (w i * w j * if y j = y i then c * (T * T ^ L).trace - e else 0) = (w i * w j * (T * (zmat (y j) * T' * zmat (y i) * (T * T ^ L))).trace - …) / 2
  simp only [← mul_assoc]
  --> ⊢ … = (w i * w j * (T * zmat (y j) * T' * zmat (y i) * T * T ^ L).trace - …) / 2
  split_ifs at * <;> simp [sub_mul, he] at this <;> linear_combination -(w i * w j / 2) * this

variable {t : Fin 3 → ℝ}
def zi (t : Fin 3 → ℝ) (L : ℕ) (i : Fin 3) : ℝ := (t i + (t i)⁻¹) / 2 - GG t (Pi.single i 1 : TS L)

theorem Good.rep (h : Good t) (i : Fin 3) (hi : 0 < t i) (hL : 0 < L) (s : Finset ι) (w : ι → ℝ)
    (y : ι → Fin 2 → ZMod (L + 1)) :
    Rep (fun n : ZMod (L + 1) => ∑ a ∈ s, ∑ b ∈ s, w a * w b * GG t (i.insertNth n (y a - y b)))
      (zi t L i * ∑ a ∈ s, ∑ b ∈ s, w a * w b * if y b = y a then 1 else 0) := by
  let D (a : (Fin 2 → ZMod (L + 1)) → F2) : ℝ :=
    ∏ y, ∏ j : Fin 2, (1 + t (i.succAbove j) * (sg (a y) * sg (a (y + Pi.single j 1))))
  have p (a) : 0 < D a := prod_pos fun y _ => prod_pos fun j _ => by
    --> a : (Fin 2 → ZMod (L + 1)) → F2;  y : Fin 2 → ZMod (L + 1);  x✝¹ : y ∈ univ;  j : Fin 2
    --> x✝ : j ∈ univ  ⊢ 0 < 1 + t (i.succAbove j) * (sg (a y) * sg (a (y + Pi.single j 1)))
    rcases sg_cases (a y + a (y + Pi.single j 1)) with k | k <;> rw [← sg_add, k] <;> linarith [h (i.succAbove j)]
  have hT := (transfer_v hi).conj (fun a => √(D a)) fun a => (Real.sqrt_pos.2 (p a)).ne'
  --> hT : Transfer (((diagonal fun a => √(D a)) * kron fun x => vmat (t i)) * diagonal fun a => √(D a)) ((t i + (t i)⁻¹) / 2)
  generalize eT : diagonal (fun a => √(D a)) * kron _ * diagonal (fun a => √(D a)) = T at hT
  --> T : Matrix ((Fin 2 → ZMod (L + 1)) → F2) ((Fin 2 → ZMod (L + 1)) → F2) ℝ
  --> eT : (((diagonal fun a => √(D a)) * kron fun x => vmat (t i)) * diagonal fun a => √(D a)) = T
  --> hT : Transfer T ((t i + (t i)⁻¹) / 2)
  let sp : (TS L → F2) ≃ (ZMod (L + 1) → (Fin 2 → ZMod (L + 1)) → F2) :=
    ((i.insertNthEquiv fun _ => ZMod (L + 1)).symm.arrowCongr (.refl _)).trans (.curry _ _ _)
  have es (σ n y) : sp σ n y = σ (i.insertNth n y) := rfl
  have W (σ) : wt t univ σ = ∏ n, T (sp σ n) (sp σ (n + 1)) := by
    have := Equiv.prod_comp (Equiv.addRight (1 : ZMod (L + 1))) fun n => √(D (sp σ n))
    --> this : ∏ i, √(D (sp σ ((Equiv.addRight 1) i))) = ∏ i, √(D (sp σ i))
    simp only [← eT, mul_diagonal, diagonal_mul, prod_mul_distrib, Equiv.coe_addRight] at this ⊢
    --> this : ∏ i, √(D (sp σ (i + 1))) = ∏ i, √(D (sp σ i))
    --> ⊢ wt t univ σ = ((∏ x, √(D (sp σ x))) * ∏ x, kron (fun x => vmat (t i)) (sp σ x) (sp σ (x + 1))) * ∏ x, √(D (sp σ (x + 1)))
    rw [this, mul_right_comm, mul_comm, wt, Fintype.prod_prod_type, ← (i.insertNthEquiv _).prod_comp, Fintype.prod_prod_type]
    --> ⊢ ∏ x, ∏ y, ∏ y_1, (1 + t ((Fin.insertNthEquiv (fun i => ZMod (L + 1)) i) (x, y), y_1).2 * ch (bd ((Fin.insertNthEquiv (fun i => ZMod (L + 1)) i) (x, y), y_1)) σ) = (∏ x, …) * ((∏ x, √(D (sp σ x))) * ∏ i, √(D (sp σ i)))
    simp only [← prod_mul_distrib, Real.mul_self_sqrt (p _).le]
    --> ⊢ ∏ x, ∏ x_1, ∏ x_2, (1 + t x_2 * ch (bd (… (x, x_1), x_2)) σ) = ∏ x, … * D (sp σ x)
    have a (j) : (Pi.single (i.succAbove j) 1 : TS L) = i.insertNth 0 (Pi.single j 1) := by
      simp [Fin.eq_insertNth_iff, funext_iff (g := Pi.single j 1), Fin.removeNth, Pi.single_apply]
    simp only [D, kron_apply, ← prod_mul_distrib, Fin.prod_univ_succAbove _ i, bd, ch_add, ch_dl, a, es, vmat, of_apply,
      ← Fin.insertNth_zero_right i, Fin.insertNthEquiv, Equiv.coe_fn_mk, ← Fin.insertNth_add, add_zero]
  have z : trace (T ^ (L + 1)) = Z (wt t univ) (0 : TS L → F2) := by
    simpa [Z, W, ← sp.sum_comp] using (cycle T (0 : ZMod (L + 1)) 1 1).symm
  have zp := (h.ferro (L := L) univ).pos
  --> zp : 0 < Z (wt t univ) 0
  have g (n : ZMod (L + 1)) (x y) : trace (zmat x * T ^ n.val * zmat y * T ^ (L + 1 - n.val)) =
      GG t (i.insertNth n (y - x)) * Z (wt t univ) (0 : TS L → F2) := by
    rw [zmat, zmat, ← cycle, ← sub_zero n, Fin.insertNth_sub, ← Ex_pair, Ex, div_mul_cancel₀ _ zp.ne']
    --> ⊢ ∑ s, (∏ j, T (s j) (s (j + 1))) * (sg (s 0 x) * sg (s (n - 0) y)) = Z (wt t univ) (dl (i.insertNth 0 x) + dl (i.insertNth n y))
    simp [Z, W, ← sp.sum_comp, ch_add, es]
  have : Fact (1 < L + 1) := ⟨by omega⟩
  have e (x) := g 1 x x
  --> e : ∀ (x : Fin 2 → ZMod (L + 1)), (zmat x * T ^ ZMod.val 1 * zmat x * T ^ (L + 1 - ZMod.val 1)).trace = GG t (i.insertNth 1 (x - x)) * Z (wt t univ) 0
  simp only [ZMod.val_one, pow_one, Nat.add_sub_cancel, sub_self, Fin.insertNth_zero_right] at e
  --> e : ∀ (x : Fin 2 → ZMod (L + 1)), (zmat x * T * zmat x * T ^ L).trace = GG t (Pi.single i 1) * Z (wt t univ) 0
  refine (hT.rep e s w y).smul (inv_pos.2 zp).le (fun n => ?_) ?_ <;> simp only [g, z, mul_sum, zi] <;> congr! 2
  --> n : ZMod (L + 1);  x✝¹ : ι;  a✝¹ : x✝¹ ∈ s;  x✝ : ι;  a✝ : x✝ ∈ s
  --> ⊢ w x✝¹ * w x✝ * GG t (i.insertNth n (y x✝¹ - y x✝)) = (Z (wt t univ) 0)⁻¹ * (w x✝¹ * w x✝ * (GG t (i.insertNth n (y x✝¹ - y x✝)) * Z (wt t univ) 0))
  · field_simp
  --> x✝¹ : ι;  a✝¹ : x✝¹ ∈ s;  x✝ : ι;  a✝ : x✝ ∈ s
  --> ⊢ ((t i + (t i)⁻¹) / 2 - GG t (Pi.single i 1)) * (w x✝¹ * w x✝ * if y x✝ = y x✝¹ then 1 else 0) = (Z (wt t univ) 0)⁻¹ * (w x✝¹ * w x✝ * if y x✝ = y x✝¹ then (t i + (t i)⁻¹) / 2 * Z (wt t univ) 0 - GG t (Pi.single i 1) * Z (wt t univ) 0 else 0)
  · split_ifs
    --> h✝ : y x✝ = y x✝¹  ⊢ … * (w x✝¹ * w x✝ * 1) = (Z (wt t univ) 0)⁻¹ * (w x✝¹ * w x✝ * (… - …))
    · field_simp
    --> h✝ : ¬y x✝ = y x✝¹
    --> ⊢ ((t i + (t i)⁻¹) / 2 - GG t (Pi.single i 1)) * (w x✝¹ * w x✝ * 0) = (Z (wt t univ) 0)⁻¹ * (w x✝¹ * w x✝ * 0)
    · simp

end
end Is

end

section -- Is.Ten


/-! Products of positive definite kernels, applied to the two-point function. -/
namespace Is
open Finset Filter Topology
open Problem (Site)
noncomputable section
set_option maxHeartbeats 300000

structure Kern where
  N : ℕ
  c : Fin 2 → ℕ → ℝ

def Kern.form (K : Kern) : (ℤ → ℝ) →L[ℝ] ℝ :=
  ∑ p ∈ univ ×ˢ range K.N ×ˢ range K.N, (K.c p.1 p.2.1 * K.c p.1 p.2.2) • ContinuousLinearMap.proj (p.2.1 - p.2.2 : ℤ)
lemma Kern.eq0 (K : Kern) (g) : K.form g = ∑ p ∈ univ ×ˢ range K.N ×ˢ range K.N, K.c p.1 p.2.1 * K.c p.1 p.2.2 * g (p.2.1 - p.2.2) := by
  simp [form]
attribute [irreducible] Kern.form
lemma Kern.eq (K : Kern) (g) : K.form g = ∑ j, ∑ n ∈ range K.N, ∑ m ∈ range K.N, K.c j n * K.c j m * g (n - m) := by
  simp only [eq0, sum_product]
def pw (l : ℝ) (n : ℤ) : ℝ := l ^ n.natAbs
def Kern.tr (K : Kern) : ℝ := ∑ j, ∑ n ∈ range K.N, K.c j n * K.c j n
lemma Kern.tr0 (K : Kern) : 0 ≤ K.tr := sum_nonneg fun _ _ => sum_nonneg fun _ _ => mul_self_nonneg _
lemma Kern.tr_eq (K : Kern) : K.tr = K.form (pw 0) := by
  simp +contextual [tr, eq, pw, zero_pow_eq, sub_eq_zero, -mem_range]
lemma Kern.comm (A B : Kern) (g : ℤ → ℤ → ℝ) :
    (A.form fun a => B.form fun b => g a b) = B.form fun b => A.form fun a => g a b := by
  simp only [eq0, mul_sum]; rw [sum_comm]; congr! 2; /-> x✝¹ : Fin 2 × ℕ × ℕ;  a✝¹ : x✝¹ ∈ univ ×ˢ range B.N ×ˢ range B.N;  x✝ : Fin 2 × ℕ × ℕ;  a✝ : x✝ ∈ univ ×ˢ range A.N ×ˢ range A.N  ⊢ A.c x✝.1 x✝.2.1 * A.c x✝.1 x✝.2.2 * (B.c x✝¹.1 x✝¹.2.1 * B.c x✝¹.1 x✝¹.2.2 * g (↑x✝.2.1 - ↑x✝.2.2) (↑x✝¹.2.1 - ↑x✝¹.2.2)) = B.c x✝¹.1 x✝¹.2.1 * B.c x✝¹.1 x✝¹.2.2 * (A.c x✝.1 x✝.2.1 * A.c x✝.1 x✝.2.2 * g (↑x✝.2.1 - ↑x✝.2.2) (↑x✝¹.2.1 - ↑x✝¹.2.2)) -/ ring

variable {t : Fin 3 → ℝ} {L : ℕ} {A B C : Kern}
def ten (t : Fin 3 → ℝ) (L : ℕ) (i : Fin 3) (A B C : Kern) : ℝ :=
  A.form fun a => B.form fun b => C.form fun c => GG t (pr L (i.insertNth a ![b, c]))

lemma ins1 (a b c : ℤ) : (Fin.insertNth 1 a ![b, c] : Site) = ![b, a, c] := by ext i; /-> i : Fin (2 + 1)  ⊢ Fin.insertNth 1 a ![b, c] i = ![b, a, c] i -/ fin_cases i <;> rfl
lemma ins2 (a b c : ℤ) : (Fin.insertNth 2 a ![b, c] : Site) = ![b, c, a] := by ext i; /-> i : Fin (2 + 1)  ⊢ Fin.insertNth 2 a ![b, c] i = ![b, c, a] i -/ fin_cases i <;> rfl
lemma ins0 (a b c : ℤ) : (Fin.insertNth 0 a ![b, c] : Site) = ![a, b, c] := by ext i; /-> i : Fin (2 + 1)  ⊢ Fin.insertNth 0 a ![b, c] i = ![a, b, c] i -/ fin_cases i <;> rfl
lemma ten1 : ten t L 1 B A C = ten t L 0 A B C := by simp only [ten, ins0, ins1]; /-> ⊢ (B.form fun a => A.form fun b => C.form fun c => GG t ((pr L) ![b, a, c])) = A.form fun a => B.form fun b => C.form fun c => GG t ((pr L) ![a, b, c]) -/ rw [Kern.comm]
lemma ten2 : ten t L 2 C A B = ten t L 0 A B C := by simp only [ten, ins0, ins2, C.comm A, C.comm B]

def Nice (t : Fin 3 → ℝ) : Prop := ∀ i, 1 / 7 ≤ t i ∧ t i ≤ 1 / 3
lemma Nice.good (h : Nice t) : Good t := fun i => by constructor <;> linarith [h i]
lemma Nice.pos (h : Nice t) (i) : 0 < t i := by linarith [h i]

lemma Nice.rep (h : Nice t) (i) (B C : Kern) : ∀ᶠ L in atTop, ∃ g : ZMod (L + 1) → ℝ,
    Rep g (zi t L i * (B.tr * C.tr)) ∧ ∀ A, ten t L i A B C = A.form fun a => g a := by
  have (N : ℕ) : ∀ᶠ L in atTop, ∀ a ∈ range N, ∀ b ∈ range N, (a : ZMod (L + 1)) = b → a = b := by
    simp only [eventually_all_finset]
    --> ⊢ ∀ i ∈ range N, ∀ i_1 ∈ range N, ∀ᶠ (x : ℕ) in atTop, ↑i = ↑i_1 → i = i_1
    intro a _ b _; /-> a : ℕ;  a✝¹ : a ∈ range N;  b : ℕ;  a✝ : b ∈ range N  ⊢ ∀ᶠ (x : ℕ) in atTop, ↑a = ↑b → a = b -/ simpa using cast_ev a b
  filter_upwards [eventually_gt_atTop 0, this B.N, this C.N] with L hL hB hC
  --> L : ℕ;  hL : 0 < L;  hB : ∀ a ∈ range B.N, ∀ b ∈ range B.N, ↑a = ↑b → a = b
  --> hC : ∀ a ∈ range C.N, ∀ b ∈ range C.N, ↑a = ↑b → a = b
  refine ⟨_, (Rep.sum fun j : Fin 2 => Rep.sum fun k : Fin 2 => h.good.rep i (h.pos i) hL (range B.N ×ˢ range C.N)
    (fun p => B.c j p.1 * C.c k p.2) fun p => ![p.1, p.2]).smul zero_le_one (fun _ => (one_mul _).symm) ?_, fun A => ?_⟩
  --> ⊢ zi t L i * (B.tr * C.tr) = 1 * ∑ i_1, ∑ i_2, zi t L i * ∑ a ∈ range B.N ×ˢ range C.N, ∑ b ∈ range B.N ×ˢ range C.N, B.c i_1 a.1 * C.c i_2 a.2 * (B.c i_1 b.1 * C.c i_2 b.2) * if ![↑b.1, ↑b.2] = ![↑a.1, ↑a.2] then 1 else 0
  · rw [Kern.tr, Kern.tr, sum_mul_sum, one_mul]
    --> ⊢ zi t L i * ∑ i, ∑ j, (∑ n ∈ range B.N, B.c i n * B.c i n) * ∑ n ∈ range C.N, C.c j n * C.c j n = …
    simp only [← mul_sum _ _ (zi t L i)]
    --> ⊢ … = zi t L i * ∑ i, ∑ i_1, ∑ a ∈ range B.N ×ˢ range C.N, ∑ b ∈ range B.N ×ˢ range C.N, B.c i a.1 * C.c i_1 a.2 * (B.c i b.1 * C.c i_1 b.2) * …
    congr! 3
    --> x✝¹ : Fin 2;  a✝¹ : x✝¹ ∈ univ;  x✝ : Fin 2;  a✝ : x✝ ∈ univ
    --> ⊢ (∑ n ∈ range B.N, B.c x✝¹ n * B.c x✝¹ n) * ∑ n ∈ range C.N, C.c x✝ n * C.c x✝ n = ∑ a ∈ range B.N ×ˢ range C.N, ∑ b ∈ range B.N ×ˢ range C.N, B.c x✝¹ a.1 * C.c x✝ a.2 * (B.c x✝¹ b.1 * C.c x✝ b.2) * …
    rw [sum_mul_sum, ← sum_product']
    --> ⊢ ∑ x ∈ range B.N ×ˢ range C.N, B.c x✝¹ x.1 * B.c x✝¹ x.1 * (C.c x✝ x.2 * C.c x✝ x.2) = …
    congr! 1 with a ha
    --> a : ℕ × ℕ;  ha : a ∈ range B.N ×ˢ range C.N
    --> ⊢ B.c x✝¹ a.1 * B.c x✝¹ a.1 * (C.c x✝ a.2 * C.c x✝ a.2) = …
    rw [sum_eq_single_of_mem a ha fun b hb n => ?_, if_pos rfl]
    --> ⊢ … = B.c x✝¹ a.1 * C.c x✝ a.2 * (B.c x✝¹ a.1 * C.c x✝ a.2) * 1
    · ring
    --> b : ℕ × ℕ;  hb : b ∈ range B.N ×ˢ range C.N;  n : b ≠ a
    --> ⊢ (B.c x✝¹ a.1 * C.c x✝ a.2 * (B.c x✝¹ b.1 * C.c x✝ b.2) * if ![↑b.1, ↑b.2] = ![↑a.1, ↑a.2] then 1 else 0) = 0
    rw [mem_product] at ha hb
    --> ha : a.1 ∈ range B.N ∧ a.2 ∈ range C.N;  hb : b.1 ∈ range B.N ∧ b.2 ∈ range C.N
    rw [if_neg fun e => n (Prod.ext (hB _ hb.1 _ ha.1 (congrFun e 0)) (hC _ hb.2 _ ha.2 (congrFun e 1))), mul_zero]
  --> A : Kern
  --> ⊢ ten t L i A B C = A.form fun a => ∑ i_1, ∑ i_2, ∑ a_1 ∈ range B.N ×ˢ range C.N, ∑ b ∈ range B.N ×ˢ range C.N, B.c i_1 a_1.1 * C.c i_2 a_1.2 * (B.c i_1 b.1 * C.c i_2 b.2) * GG t (i.insertNth (↑a) (![↑a_1.1, ↑a_1.2] - ![↑b.1, ↑b.2]))
  have (a b c : ℤ) : pr L (i.insertNth a ![b, c]) = i.insertNth (a : ZMod (L + 1)) ![(b : ZMod (L + 1)), (c : ZMod (L + 1))] := by
    simp [Fin.eq_insertNth_iff, funext_iff (g := ![_, _]), Fin.removeNth, pr_apply]
  refine congrArg _ (funext fun a => ?_)
  --> a : ℤ  ⊢ (B.form fun b => C.form fun c => GG t ((pr L) (i.insertNth a ![b, c]))) = …
  simp only [Kern.eq, mul_sum, sum_product, sum_comm (s := range B.N) (t := univ), sum_comm (s := range C.N) (t := range B.N), this]
  --> ⊢ ∑ x, ∑ y, ∑ x_1 ∈ range B.N, ∑ x_2 ∈ range B.N, ∑ x_3 ∈ range C.N, ∑ i_1 ∈ range C.N, B.c x x_1 * B.c x x_2 * (C.c y x_3 * C.c y i_1 * GG t (i.insertNth ↑a ![↑(↑x_1 - ↑x_2), ↑(↑x_3 - ↑i_1)])) = ∑ x, ∑ x_1, ∑ x_2 ∈ range B.N, ∑ y ∈ range B.N, ∑ x_3 ∈ range C.N, ∑ x_4 ∈ range C.N, B.c x x_2 * C.c x_1 x_3 * (B.c x y * C.c x_1 x_4) * GG t (i.insertNth (↑a) (![↑x_2, ↑x_3] - ![↑y, ↑x_4]))
  congr! 6
  --> x✝⁵ : Fin 2;  a✝⁵ : x✝⁵ ∈ univ;  x✝⁴ : Fin 2;  a✝⁴ : x✝⁴ ∈ univ;  a✝³ : x✝³ ∈ range B.N
  --> a✝² : x✝² ∈ range B.N;  a✝¹ : x✝¹ ∈ range C.N;  a✝ : x✝ ∈ range C.N
  --> ⊢ B.c x✝⁵ x✝³ * B.c x✝⁵ x✝² * (C.c x✝⁴ x✝¹ * C.c x✝⁴ x✝ * GG t (i.insertNth ↑a ![↑(↑x✝³ - ↑x✝²), ↑(↑x✝¹ - ↑x✝)])) = B.c x✝⁵ x✝³ * C.c x✝⁴ x✝¹ * (B.c x✝⁵ x✝² * C.c x✝⁴ x✝) * GG t (i.insertNth (↑a) (![↑x✝³, ↑x✝¹] - ![↑x✝², ↑x✝]))
  simp [-mul_eq_mul_right_iff]; /-> ⊢ B.c x✝⁵ x✝³ * B.c x✝⁵ x✝² * (C.c x✝⁴ x✝¹ * C.c x✝⁴ x✝ * GG t (i.insertNth ↑a ![↑x✝³ - ↑x✝², ↑x✝¹ - ↑x✝])) = … * GG t (i.insertNth ↑a ![↑x✝³ - ↑x✝², ↑x✝¹ - ↑x✝]) -/ ring

lemma pow_gap {l : ℝ} (h0 : 0 ≤ l) (n : ℕ) : 1 - l ^ n ≤ n * (1 - l) := by
  linarith [one_add_mul_sub_le_pow (by linarith : -1 ≤ l) n]
lemma pow_gap2 {l : ℝ} (h0 : 0 ≤ l) (h1 : l ≤ 1) (n : ℕ) : n * l ^ n * (1 - l) ≤ 1 := by
  have := card_nsmul_le_sum (range n) (l ^ ·) (l ^ n) fun i hi => pow_le_pow_of_le_one h0 h1 (mem_range.1 hi).le
  --> this : #(range n) • l ^ n ≤ ∑ x ∈ range n, l ^ x
  simp at this
  --> this : ↑n * l ^ n ≤ ∑ x ∈ range n, l ^ x
  have _ := sub_nonneg.2 h1
  --> x✝ : 0 ≤ 1 - l
  grw [this, geom_sum_mul_neg]
  --> ⊢ 1 - l ^ n ≤ 1
  simp [h0]

lemma ker_int (l : ℝ) {n : ℤ} (h : n.natAbs ≤ L) : ker l (n : ZMod (L + 1)) = l ^ n.natAbs + l ^ (L + 1 - n.natAbs) := by
  have a (n : ZMod (L + 1)) : ker l (-n) = ker l n := by
    by_cases e : n = 0
    --> e : n = 0
    · simp [e]
    --> e : ¬n = 0
    · rw [ker, ZMod.neg_val, if_neg e, Nat.sub_sub_self n.val_le, add_comm, ker]
  obtain ⟨m, rfl | rfl⟩ := n.eq_nat_or_neg <;> simp [a] at h ⊢ <;> rw [ker, ZMod.val_cast_of_lt (by omega)]

def UF : Filter (ℕ × ℝ) := atTop ×ˢ 𝓟 (Set.Ioc 0 1)

lemma uf_zero {f : ℕ × ℝ → ℝ} {g : ℕ → ℝ} (hg : Tendsto g atTop (𝓝 0))
    (h : ∀ᶠ N in atTop, ∀ l ∈ Set.Ioc 0 1, |f (N, l)| ≤ g N) : Tendsto f UF (𝓝 0) :=
  squeeze_zero_norm' (eventually_prod_principal_iff.2 h) (hg.comp tendsto_fst)

def kerr (p : ℕ × ℝ) : ℤ → ℝ :=
  (fun n : ℤ => ker p.2 (n : ZMod (p.1 + 1))) - (1 - p.2 ^ (p.1 + 1)) • pw p.2 - (2 * p.2 ^ (p.1 + 1)) • pw 1

lemma kerr_lim : Tendsto kerr UF (𝓝 0) := by
  refine tendsto_pi_nhds.2 fun n => uf_zero ((tendsto_const_div_atTop_nhds_zero_nat (n.natAbs : ℝ)).comp
    ((tendsto_sub_atTop_nat n.natAbs).comp (tendsto_add_atTop_nat 1))) ?_
  --> n : ℤ
  --> ⊢ ∀ᶠ (N : ℕ) in atTop, ∀ l ∈ Set.Ioc 0 1, |kerr (N, l) n| ≤ ((fun n_1 => ↑n.natAbs / ↑n_1) ∘ (fun a => a - n.natAbs) ∘ fun a => a + 1) N
  filter_upwards [eventually_ge_atTop n.natAbs] with L hL l ⟨h0, h1⟩
  --> L : ℕ;  hL : n.natAbs ≤ L;  l : ℝ;  h0 : 0 < l;  h1 : l ≤ 1
  --> ⊢ |kerr (L, l) n| ≤ ((fun n_1 => ↑n.natAbs / ↑n_1) ∘ (fun a => a - n.natAbs) ∘ fun a => a + 1) L
  have : kerr (L, l) n = l ^ (L + 1 - n.natAbs) * (1 - l ^ n.natAbs) ^ 2 := by
    simp [kerr, ker_int l hL, pw]; rw [← pow_mul_pow_sub l (Nat.le_add_right_of_le hL)]; /-> ⊢ l ^ n.natAbs + l ^ (L + 1 - n.natAbs) - (1 - l ^ n.natAbs * l ^ (L + 1 - n.natAbs)) * l ^ n.natAbs - 2 * (l ^ n.natAbs * l ^ (L + 1 - n.natAbs)) = … -/ ring
  have a := pow_le_one₀ h0.le h1 (n := n.natAbs)
  --> a : l ^ n.natAbs ≤ 1
  rw [this, abs_of_nonneg (by positivity)]
  --> ⊢ l ^ (L + 1 - n.natAbs) * (1 - l ^ n.natAbs) ^ 2 ≤ …
  refine (le_div_iff₀ (Nat.cast_pos.2 (by simp; omega))).2 ?_
  --> ⊢ l ^ (L + 1 - n.natAbs) * (1 - l ^ n.natAbs) ^ 2 * ↑(((fun a => a - n.natAbs) ∘ fun a => a + 1) L) ≤ ↑n.natAbs
  grw [sq_le (by linarith) (by simp [h0.le]), pow_gap h0.le]
  --> ⊢ l ^ (L + 1 - n.natAbs) * (↑n.natAbs * (1 - l)) * ↑(((fun a => a - n.natAbs) ∘ fun a => a + 1) L) ≤ ↑n.natAbs
  simp only [Function.comp]
  --> ⊢ l ^ (L + 1 - n.natAbs) * (↑n.natAbs * (1 - l)) * ↑(L + 1 - n.natAbs) ≤ ↑n.natAbs
  nlinarith [pow_gap2 h0.le h1 (L + 1 - n.natAbs), n.natAbs.cast_nonneg (α := ℝ)]

def Appr (v : ℝ → ℝ) (K : ℕ → Kern) : Prop :=
  (∀ N, (K N).tr = v 0) ∧ Tendsto (fun p => (K p.1).form (pw p.2) - v p.2) UF (𝓝 0)

lemma Nice.line (h : Nice t) {n : ℕ} {v : ℕ → ℝ → ℝ} {K : ℕ → ℕ → Kern} (hK : ∀ a ∈ range n, Appr (v a) (K a))
    (f : ℕ → ℝ) (b : ℝ) (H : ∀ l ∈ Set.Ioc 0 1, 1 ≤ ∑ a ∈ range n, f a * v a l + b * mass l) :
    ∀ᶠ N in atTop, ∀ i B C, ∀ᶠ L in atTop, 0 ≤ ∑ a ∈ range n, f a * ten t L i (K a N) B C + b * (zi t L i * (B.tr * C.tr)) := by
  have := (tendsto_finset_sum _ fun a ha => (hK a ha).2.const_mul (f a)).eventually_const_lt (u := -(1 / 2)) (by simp)
  --> this : ∀ᶠ (a : ℕ × ℝ) in UF, -(1 / 2) < ∑ c ∈ range n, f c * ((K c a.1).form (pw a.2) - v c a.2)
  filter_upwards [eventually_prod_principal_iff.1 this] with N hN i B C
  --> N : ℕ;  hN : ∀ y ∈ Set.Ioc 0 1, -(1 / 2) < ∑ c ∈ range n, f c * ((K c N).form (pw y) - v c y)
  --> i : Fin 3;  B C : Kern
  let Λ := ∑ a ∈ range n, f a • (K a N).form
  have e (g) : ∑ a ∈ range n, f a * (K a N).form g = Λ g := by simp [Λ]
  simp only [mul_sub, sum_sub_distrib, e] at hN
  --> hN : ∀ y ∈ Set.Ioc 0 1, -(1 / 2) < Λ (pw y) - ∑ x ∈ range n, f x * v x y
  have k (l) (hl : l ∈ Set.Ioc 0 1) : 1 / 2 ≤ Λ (pw l) + b * mass l := by linarith [hN l hl, H l hl]
  have := ((Λ.continuous.tendsto 0).comp kerr_lim).eventually_const_lt (u := -(1 / 2)) (by simp)
  --> this : ∀ᶠ (a : ℕ × ℝ) in UF, -(1 / 2) < (⇑Λ ∘ kerr) a
  filter_upwards [eventually_prod_principal_iff.1 this, h.rep i B C] with L hL ⟨g, r, hg⟩
  --> L : ℕ;  hL : ∀ y ∈ Set.Ioc 0 1, -(1 / 2) < (⇑Λ ∘ kerr) (L, y);  g : ZMod (L + 1) → ℝ
  --> r : Rep g (zi t L i * (B.tr * C.tr));  hg : ∀ (A : Kern), ten t L i A B C = A.form fun a => g ↑a
  simp only [hg, e]
  --> ⊢ 0 ≤ (Λ fun a => g ↑a) + b * (zi t L i * (B.tr * C.tr))
  refine r (Λ.toLinearMap ∘ₗ .funLeft ℝ ℝ Int.cast) b fun l h0 h1 => ?_
  --> l : ℝ;  h0 : 0 < l;  h1 : l ≤ 1
  --> ⊢ 0 ≤ (↑Λ ∘ₗ LinearMap.funLeft ℝ ℝ Int.cast) (ker l) + b * ((1 - l ^ (L + 1)) * mass l)
  have a := hL l ⟨h0, h1⟩
  --> a : -(1 / 2) < (⇑Λ ∘ kerr) (L, l)
  have c := k 1 (by simp)
  --> c : 1 / 2 ≤ Λ (pw 1) + b * mass 1
  simp only [Function.comp, kerr, map_sub, map_smul, smul_eq_mul] at a
  --> a : -(1 / 2) < (Λ fun n => ker l ↑n) - (1 - l ^ (L + 1)) * Λ (pw l) - 2 * l ^ (L + 1) * Λ (pw 1)
  rw [show mass 1 = 0 by simp [mass]] at c
  --> c : 1 / 2 ≤ Λ (pw 1) + b * 0
  change 0 ≤ Λ (fun n : ℤ => ker l (n : ZMod (L + 1))) + _
  --> ⊢ 0 ≤ (Λ fun n => ker l ↑n) + b * ((1 - l ^ (L + 1)) * mass l)
  nlinarith [k l ⟨h0, h1⟩, pow_le_one₀ h0.le h1 (n := L + 1), pow_pos h0 (L + 1)]

theorem Nice.cut (h : Nice t) {n : ℕ} {v : ℕ → ℝ → ℝ} {K : ℕ → ℕ → Kern} (hK : ∀ a ∈ range n, Appr (v a) (K a))
    (f : Fin 3 → ℕ → ℕ → ℕ → ℝ) (m : Fin 3 → ℕ → ℕ → ℝ)
    (H : ∀ i, ∀ b ∈ range n, ∀ c ∈ range n, ∀ l ∈ Set.Ioc 0 1, 1 ≤ ∑ a ∈ range n, f i a b c * v a l + m i b c * mass l) :
    ∀ᶠ N in atTop, ∀ᶠ L in atTop, 0 ≤ ∑ a ∈ range n, ∑ b ∈ range n, ∑ c ∈ range n,
      (f 0 a b c + f 1 b a c + f 2 c a b) * ten t L 0 (K a N) (K b N) (K c N) +
      ∑ i, zi t L i * ∑ b ∈ range n, ∑ c ∈ range n, m i b c * (v b 0 * v c 0) := by
  have := fun i b hb c hc => h.line hK _ _ (H i b hb c hc)
  --> this : ∀ (i : Fin 3), ∀ b ∈ range n, ∀ c ∈ range n, ∀ᶠ (N : ℕ) in atTop, ∀ (i_1 : Fin 3) (B C : Kern), ∀ᶠ (L : ℕ) in atTop, 0 ≤ ∑ a ∈ range n, f i a b c * ten t L i_1 (K a N) B C + m i b c * (zi t L i_1 * (B.tr * C.tr))
  simp only [← eventually_all_finset] at this
  --> this : ∀ (i : Fin 3), ∀ᶠ (x : ℕ) in atTop, ∀ i_1 ∈ range n, ∀ i_2 ∈ range n, ∀ (i_3 : Fin 3) (B C : Kern), ∀ᶠ (L : ℕ) in atTop, 0 ≤ ∑ a ∈ range n, f i a i_1 i_2 * ten t L i_3 (K a x) B C + m i i_1 i_2 * (zi t L i_3 * (B.tr * C.tr))
  filter_upwards [eventually_all.2 this] with N hN
  --> N : ℕ
  --> hN : ∀ (i : Fin 3), ∀ i_1 ∈ range n, ∀ i_2 ∈ range n, ∀ (i_3 : Fin 3) (B C : Kern), ∀ᶠ (L : ℕ) in atTop, 0 ≤ ∑ a ∈ range n, f i a i_1 i_2 * ten t L i_3 (K a N) B C + m i i_1 i_2 * (zi t L i_3 * (B.tr * C.tr))
  --> ⊢ ∀ᶠ (L : ℕ) in atTop, …
  have := fun i b hb c hc => hN i b hb c hc i (K b N) (K c N)
  --> this : ∀ (i : Fin 3), ∀ b ∈ range n, ∀ c ∈ range n, ∀ᶠ (L : ℕ) in atTop, 0 ≤ ∑ a ∈ range n, f i a b c * ten t L i (K a N) (K b N) (K c N) + m i b c * (zi t L i * ((K b N).tr * (K c N).tr))
  simp only [← eventually_all_finset] at this
  --> this : ∀ (i : Fin 3), ∀ᶠ (x : ℕ) in atTop, ∀ i_1 ∈ range n, ∀ i_2 ∈ range n, 0 ≤ ∑ a ∈ range n, f i a i_1 i_2 * ten t x i (K a N) (K i_1 N) (K i_2 N) + m i i_1 i_2 * (zi t x i * ((K i_1 N).tr * (K i_2 N).tr))
  filter_upwards [eventually_all.2 this] with L hL
  --> L : ℕ
  --> hL : ∀ (i : Fin 3), ∀ i_1 ∈ range n, ∀ i_2 ∈ range n, 0 ≤ ∑ a ∈ range n, f i a i_1 i_2 * ten t L i (K a N) (K i_1 N) (K i_2 N) + m i i_1 i_2 * (zi t L i * ((K i_1 N).tr * (K i_2 N).tr))
  refine (sum_nonneg (s := univ) fun i _ => sum_nonneg fun b hb => sum_nonneg (hL i b hb)).trans_eq ?_
  --> ⊢ ∑ i, ∑ i_1 ∈ range n, ∑ i_2 ∈ range n, (∑ a ∈ range n, f i a i_1 i_2 * ten t L i (K a N) (K i_1 N) (K i_2 N) + m i i_1 i_2 * (zi t L i * ((K i_1 N).tr * (K i_2 N).tr))) = …
  simp only [sum_add_distrib, add_mul, mul_sum]
  congr 1
  · simp only [Fin.sum_univ_three, ten1, ten2]
    rw [sum_comm_cycle]; congr 2; /-> ⊢ ∑ x ∈ range n, ∑ x_1 ∈ range n, ∑ x_2 ∈ range n, f 1 x_2 x x_1 * ten t L 0 (K x N) (K x_2 N) (K x_1 N) = ∑ x ∈ range n, ∑ x_1 ∈ range n, ∑ x_2 ∈ range n, f 1 x_1 x x_2 * ten t L 0 (K x N) (K x_1 N) (K x_2 N) -/ exact sum_congr rfl fun _ _ => sum_comm
  --> ⊢ ∑ x, ∑ x_1 ∈ range n, ∑ x_2 ∈ range n, m x x_1 x_2 * (zi t L x * ((K x_1 N).tr * (K x_2 N).tr)) = ∑ x, ∑ x_1 ∈ range n, ∑ i ∈ range n, zi t L x * (m x x_1 i * (v x_1 0 * v i 0))
  · congr! 3 with i _ b hb c hc
    --> i : Fin 3;  a✝ : i ∈ univ;  b : ℕ;  hb : b ∈ range n;  c : ℕ;  hc : c ∈ range n
    --> ⊢ m i b c * (zi t L i * ((K b N).tr * (K c N).tr)) = zi t L i * (m i b c * (v b 0 * v c 0))
    rw [(hK b hb).1, (hK c hc).1]; /-> ⊢ m i b c * (zi t L i * (v b 0 * v c 0)) = zi t L i * (m i b c * (v b 0 * v c 0)) -/ ring

def Kern.smul (K : Kern) (w : ℝ) : Kern := ⟨K.N, fun j n => √w * K.c j n⟩
lemma Kern.smul_form (K : Kern) {w : ℝ} (hw : 0 ≤ w) (g) : (K.smul w).form g = w * K.form g := by
  simp only [eq, smul, mul_sum, mul_mul_mul_comm √w _ √w, Real.mul_self_sqrt hw, mul_assoc w]
lemma Kern.mul (K : Kern) (w : ℝ) (g : ℤ → ℝ) : K.form (fun n => w * g n) = w * K.form g := K.form.map_smul w g
lemma Appr.smul {v K} (h : Appr v K) {w : ℝ} (hw : 0 ≤ w) : Appr (w * v ·) fun N => (K N).smul w :=
  ⟨fun N => by rw [Kern.tr_eq, Kern.smul_form _ hw, ← Kern.tr_eq, h.1],
    by simpa [Kern.smul_form _ hw, mul_sub] using h.2.const_mul w⟩
lemma Kern.appr (K : Kern) : Appr (fun l => K.form (pw l)) fun _ => K := ⟨fun _ => K.tr_eq, by simpa using tendsto_const_nhds⟩

def geo (ρ : ℂ) (N : ℕ) : Kern := ⟨N, ![fun n => (ρ ^ n).re, fun n => (ρ ^ n).im]⟩
def gtr (ρ : ℂ) (N : ℕ) : ℝ := ∑ n ∈ range N, (‖ρ‖ ^ 2) ^ n
def geoK (ρ : ℂ) (N : ℕ) : Kern := (geo ρ (N + 1)).smul (gtr ρ (N + 1))⁻¹
def pois (ρ : ℂ) (l : ℝ) : ℝ := 2 * (1 - ρ * l)⁻¹.re - 1

lemma geo_succ (ρ : ℂ) (N l) : (geo ρ (N + 1)).form (pw l) =
    2 * (∑ n ∈ range (N + 1), (ρ * l) ^ n).re - 1 + ‖ρ‖ ^ 2 * (geo ρ N).form (pw l) := by
  have e (N) : (geo ρ N).form (pw l) = ∑ n ∈ range N, ∑ m ∈ range N,
      ((ρ ^ n).re * (ρ ^ m).re + (ρ ^ n).im * (ρ ^ m).im) * pw l (n - m) := by
    simp [Kern.eq, geo, add_mul, sum_add_distrib]
  have a (n m) : (ρ ^ (n + 1)).re * (ρ ^ (m + 1)).re + (ρ ^ (n + 1)).im * (ρ ^ (m + 1)).im =
      ‖ρ‖ ^ 2 * ((ρ ^ n).re * (ρ ^ m).re + (ρ ^ n).im * (ρ ^ m).im) := by
    simp [pow_succ ρ, Complex.sq_norm, Complex.normSq_apply]; /-> ⊢ ((ρ ^ n).re * ρ.re - (ρ ^ n).im * ρ.im) * ((ρ ^ m).re * ρ.re - (ρ ^ m).im * ρ.im) + ((ρ ^ n).re * ρ.im + (ρ ^ n).im * ρ.re) * ((ρ ^ m).re * ρ.im + (ρ ^ m).im * ρ.re) = (ρ.re * ρ.re + ρ.im * ρ.im) * … -/ ring
  have b (n m : ℕ) : ((n + 1 : ℕ) - (m + 1 : ℕ) : ℤ) = n - m := by omega
  simp only [e, sum_range_succ', a, b, mul_assoc (‖ρ‖ ^ 2), ← mul_sum, sum_add_distrib, mul_pow, ← Complex.ofReal_pow]
  simp [pw, -Nat.cast_add, -Int.natCast_add, -Complex.ofReal_pow]; /-> ⊢ ‖ρ‖ ^ 2 * ∑ i ∈ range N, ∑ i_1 ∈ range N, ((ρ ^ i).re * (ρ ^ i_1).re + (ρ ^ i).im * (ρ ^ i_1).im) * l ^ (↑i - ↑i_1).natAbs + ∑ x ∈ range N, (ρ ^ (x + 1)).re * l ^ (x + 1) + (∑ x ∈ range N, (ρ ^ (x + 1)).re * l ^ (x + 1) + 1) = 2 * (∑ x ∈ range N, (ρ ^ (x + 1)).re * l ^ (x + 1) + 1) - 1 + ‖ρ‖ ^ 2 * ∑ n ∈ range N, ∑ m ∈ range N, ((ρ ^ n).re * (ρ ^ m).re + (ρ ^ n).im * (ρ ^ m).im) * l ^ (↑n - ↑m).natAbs -/ ring

lemma gtr_ge (ρ N) : 1 ≤ gtr ρ (N + 1) := by simp [gtr, sum_range_succ']; /-> ⊢ 0 ≤ ∑ k ∈ range N, (‖ρ‖ ^ 2) ^ (k + 1) -/ positivity

lemma appr_geo {ρ : ℂ} (h : ‖ρ‖ < 1) : Appr (pois ρ) (geoK ρ) := by
  have p (N) := zero_lt_one.trans_le (gtr_ge ρ N)
  --> p : ∀ (N : ℕ), 0 < gtr ρ (N + 1)
  simp only [Appr, Kern.tr_eq, geoK, Kern.smul_form _ (inv_pos.2 (p _)).le]
  --> ⊢ (∀ (N : ℕ), (gtr ρ (N + 1))⁻¹ * (geo ρ (N + 1)).form (pw 0) = pois ρ 0) ∧ Tendsto (fun p => (gtr ρ (p.1 + 1))⁻¹ * (geo ρ (p.1 + 1)).form (pw p.2) - pois ρ p.2) UF (𝓝 0)
  have z (N) : (geo ρ N).form (pw 0) = gtr ρ N := by
    induction N with
    --> ⊢ (geo ρ 0).form (pw 0) = gtr ρ 0
    | zero => simp [Kern.eq, geo, gtr]
    --> ih : (geo ρ N).form (pw 0) = gtr ρ N  ⊢ (geo ρ (N + 1)).form (pw 0) = gtr ρ (N + 1)
    | succ N ih => rw [geo_succ, ih]; simp [gtr, geom_sum_succ]; /-> ⊢ 2 - 1 + ‖ρ‖ ^ 2 * ∑ n ∈ range N, (‖ρ‖ ^ 2) ^ n = ‖ρ‖ ^ 2 * ∑ i ∈ range N, (‖ρ‖ ^ 2) ^ i + 1 -/ ring
  refine ⟨fun N => by rw [z, inv_mul_cancel₀ (p N).ne']; norm_num [pois], ?_⟩
  --> ⊢ Tendsto (fun p => (gtr ρ (p.1 + 1))⁻¹ * (geo ρ (p.1 + 1)).form (pw p.2) - pois ρ p.2) UF (𝓝 0)
  refine uf_zero (by simpa only [mul_zero] using
    ((tendsto_self_mul_const_pow_of_lt_one (norm_nonneg ρ) h).comp (tendsto_add_atTop_nat 1)).const_mul (2 / (1 - ‖ρ‖)))
    (.of_forall fun N l ⟨h0, h1⟩ => ?_)
  --> N : ℕ;  l : ℝ;  x✝ : l ∈ Set.Ioc 0 1;  h0 : 0 < l;  h1 : l ≤ 1
  --> ⊢ |(gtr ρ ((N, l).1 + 1))⁻¹ * (geo ρ ((N, l).1 + 1)).form (pw (N, l).2) - pois ρ (N, l).2| ≤ 2 / (1 - ‖ρ‖) * ((fun n => ↑n * ‖ρ‖ ^ n) ∘ fun a => a + 1) N
  have a : ‖ρ * l‖ ≤ ‖ρ‖ := by simp [abs_of_pos h0]; /-> ⊢ ‖ρ‖ * l ≤ ‖ρ‖ -/ grw [h1, mul_one]
  have q := sub_pos.2 h
  --> q : 0 < 1 - ‖ρ‖
  have b : 1 - ‖ρ‖ ≤ ‖1 - ρ * l‖ := by grw [← norm_sub_norm_le, a, norm_one]
  have c : 1 - ρ * l ≠ 0 := norm_pos_iff.1 (q.trans_le b)
  have (N : ℕ) : |(geo ρ N).form (pw l) - pois ρ l * gtr ρ N| ≤ 2 / (1 - ‖ρ‖) * (N * ‖ρ‖ ^ N) := by
    induction N with
    --> ⊢ |(geo ρ 0).form (pw l) - pois ρ l * gtr ρ 0| ≤ 2 / (1 - ‖ρ‖) * (↑0 * ‖ρ‖ ^ 0)
    | zero => simp [Kern.eq, geo, gtr]
    | succ N ih =>
      --> ih : |(geo ρ N).form (pw l) - pois ρ l * gtr ρ N| ≤ 2 / (1 - ‖ρ‖) * (↑N * ‖ρ‖ ^ N)
      --> ⊢ |(geo ρ (N + 1)).form (pw l) - pois ρ l * gtr ρ (N + 1)| ≤ 2 / (1 - ‖ρ‖) * (↑(N + 1) * ‖ρ‖ ^ (N + 1))
      rw [geo_succ, eq_div_of_mul_eq c (geom_sum_mul_neg _ _), gtr, geom_sum_succ, ← gtr, sub_div, Complex.sub_re, one_div]
      --> ⊢ |2 * ((1 - ρ * ↑l)⁻¹.re - ((ρ * ↑l) ^ (N + 1) / (1 - ρ * ↑l)).re) - 1 + ‖ρ‖ ^ 2 * (geo ρ N).form (pw l) - pois ρ l * (‖ρ‖ ^ 2 * gtr ρ N + 1)| ≤ …
      calc _ = |‖ρ‖ ^ 2 * ((geo ρ N).form (pw l) - pois ρ l * gtr ρ N) - 2 * ((ρ * l) ^ (N + 1) / (1 - ρ * l)).re| := by
            rw [pois]; congr 1; /-> ⊢ … - (2 * (1 - ρ * ↑l)⁻¹.re - 1) * (‖ρ‖ ^ 2 * gtr ρ N + 1) = ‖ρ‖ ^ 2 * ((geo ρ N).form (pw l) - (2 * (1 - ρ * ↑l)⁻¹.re - 1) * gtr ρ N) - … -/ ring
        _ ≤ _ := by
          grw [abs_sub, abs_mul, abs_mul, ih, Complex.abs_re_le_norm, norm_div, norm_pow, a, ← b, abs_sq, sq_le (norm_nonneg ρ) h.le]
          --> ⊢ ‖ρ‖ * (2 / (1 - ‖ρ‖) * (↑N * ‖ρ‖ ^ N)) + |2| * (‖ρ‖ ^ (N + 1) / (1 - ‖ρ‖)) ≤ …
          apply le_of_eq; simp; /-> ⊢ … + 2 * (‖ρ‖ ^ (N + 1) / (1 - ‖ρ‖)) = 2 / (1 - ‖ρ‖) * ((↑N + 1) * ‖ρ‖ ^ (N + 1)) -/ ring
  refine le_trans ?_ (this (N + 1))
  --> ⊢ … ≤ |(geo ρ (N + 1)).form (pw l) - pois ρ l * gtr ρ (N + 1)|
  rw [← mul_inv_cancel_left₀ (p N).ne' (_ - pois ρ l * _), abs_mul]
  --> ⊢ … ≤ |gtr ρ (N + 1)| * |(gtr ρ (N + 1))⁻¹ * ((geo ρ (N + 1)).form (pw l) - pois ρ l * gtr ρ (N + 1))|
  grw [← le_abs_self (gtr _ _)]
  --> ⊢ … ≤ gtr ρ (N + 1) * …
  refine le_trans (le_of_eq ?_) (le_mul_of_one_le_left (abs_nonneg _) (gtr_ge _ _))
  --> ⊢ |(gtr ρ ((N, l).1 + 1))⁻¹ * (geo ρ ((N, l).1 + 1)).form (pw (N, l).2) - pois ρ (N, l).2| = |(gtr ρ (N + 1))⁻¹ * ((geo ρ (N + 1)).form (pw l) - pois ρ l * gtr ρ (N + 1))|
  have := p N
  --> this : 0 < gtr ρ (N + 1)
  congr 1; /-> ⊢ (gtr ρ ((N, l).1 + 1))⁻¹ * (geo ρ ((N, l).1 + 1)).form (pw (N, l).2) - pois ρ (N, l).2 = (gtr ρ (N + 1))⁻¹ * ((geo ρ (N + 1)).form (pw l) - pois ρ l * gtr ρ (N + 1)) -/ field_simp

def SubP (N : ℕ) (K : Kern) : Prop :=
  K.tr ≤ 1 / N ∧ ∀ g M, 0 ≤ M → (∀ n ∈ Icc (-K.N : ℤ) K.N, g n ≤ M) → K.form g ≤ M
def Kern.real (N : ℕ) (c : ℕ → ℝ) : Kern := ⟨N, ![c, 0]⟩

lemma subP_real {N n : ℕ} {c : ℕ → ℝ} (h0 : ∀ n, 0 ≤ c n) (h1 : ∀ n, c n ≤ 1 / N) (h : ∑ i ∈ range n, c i ≤ 1) :
    SubP N (.real n c) := by
  refine ⟨?_, fun g M hM H => ?_⟩ <;> simp [Kern.tr, Kern.eq, Kern.real]
  --> ⊢ ∑ n ∈ range n, c n * c n ≤ (↑N)⁻¹
  · grw [sum_le_sum fun i _ => mul_le_mul_of_nonneg_left (h1 i) (h0 i), ← sum_mul, h]; /-> ⊢ 1 * (1 / ↑N) ≤ (↑N)⁻¹ -/ simp
  --> g : ℤ → ℝ;  M : ℝ;  hM : 0 ≤ M;  H : ∀ n_1 ∈ Icc (-↑(Kern.real n c).N) ↑(Kern.real n c).N, g n_1 ≤ M
  --> ⊢ ∑ x ∈ range n, ∑ x_1 ∈ range n, c x * c x_1 * g (↑x - ↑x_1) ≤ M
  · calc _ ≤ ∑ i ∈ range n, ∑ j ∈ range n, c i * c j * M := by
          gcongr; /-> a✝¹ : x✝ ∈ range n;  x : ℕ;  a✝ : x ∈ range n  ⊢ 0 ≤ c x✝ * c x -/ exacts [mul_nonneg (h0 _) (h0 _), H _ (by simp [Kern.real] at *; /-> h1 : ∀ (n : ℕ), c n ≤ (↑N)⁻¹;  H : ∀ (n_1 : ℤ), -↑n ≤ n_1 → n_1 ≤ ↑n → g n_1 ≤ M;  a✝¹ : x✝ < n;  a✝ : x < n  ⊢ ↑x ≤ ↑x✝ + ↑n ∧ ↑x✝ ≤ ↑n + ↑x -/ omega)]
      _ ≤ _ := by
        simp only [← sum_mul, ← mul_sum]
        --> ⊢ ((∑ i ∈ range n, c i) * ∑ i ∈ range n, c i) * M ≤ M
        exact mul_le_of_le_one_left hM (mul_le_one₀ h (sum_nonneg fun i _ => h0 i) h)

def uni (N : ℕ) : Kern := .real N fun _ => 1 / N
lemma subP_uni {N M : ℕ} (h : 0 < N) (k : N ≤ M) : SubP N (uni M) :=
  subP_real (fun _ => by positivity) (fun _ => by gcongr) (by simp [mul_inv_le_one])
lemma uni_eq (N g) : (uni N).form g = (N : ℝ)⁻¹ * (N : ℝ)⁻¹ * ∑ i ∈ range N, ∑ j ∈ range N, g (i - j) := by
  simp [uni, Kern.eq, Kern.real, mul_sum]

lemma Nice.step (h : Nice t) (i) {N : ℕ} (hN : 0 < N) (a : SubP N A) (b : SubP N B) (c : SubP N C) :
    ∀ᶠ L in atTop, ten t L i A B C ≤ ten t L i (uni (2 * N)) B C + 8 / N := by
  filter_upwards [h.rep i B C, eventually_ge_atTop (2 * N)] with L ⟨g, r, e⟩ hL
  --> L : ℕ;  g : ZMod (L + 1) → ℝ;  r : Rep g (zi t L i * (B.tr * C.tr))
  --> e : ∀ (A : Kern), ten t L i A B C = A.form fun a => g ↑a;  hL : 2 * N ≤ L
  have g0 : 0 ≤ g 0 := by simpa using r (.proj 0) 0 fun l h0 _ => by simp [ker]; /-> l : ℝ;  h0 : 0 < l;  x✝ : l ≤ 1  ⊢ 0 ≤ 1 + l ^ (L + 1) -/ positivity
  have k (l : ℝ) {n} (hn : n ≤ L + 1) : ker l (0 : ZMod (L + 1)) - (l ^ n + l ^ (L + 1 - n)) = (1 - l ^ n) * (1 - l ^ (L + 1 - n)) := by
    simp [ker]; rw [← pow_mul_pow_sub l hn]; /-> ⊢ 1 + l ^ n * l ^ (L + 1 - n) - (l ^ n + l ^ (L + 1 - n)) = (1 - l ^ n) * (1 - l ^ (L + 1 - n)) -/ ring
  have q {l : ℝ} (h0 : 0 < l) (h1 : l ≤ 1) (n) : 0 ≤ 1 - l ^ n := sub_nonneg.2 (pow_le_one₀ h0.le h1)
  have g1 (n) : g n ≤ g 0 := by
    have := r (.proj 0 - .proj n) 0 fun l h0 h1 => by
      --> l : ℝ;  h0 : 0 < l;  h1 : l ≤ 1
      --> ⊢ 0 ≤ (LinearMap.proj 0 - LinearMap.proj n) (ker l) + 0 * ((1 - l ^ (L + 1)) * mass l)
      rw [zero_mul, add_zero]; /-> ⊢ 0 ≤ (LinearMap.proj 0 - LinearMap.proj n) (ker l) -/ exact (mul_nonneg (q h0 h1 _) (q h0 h1 _)).trans (k l n.val_le).ge
    --> this : 0 ≤ (LinearMap.proj 0 - LinearMap.proj n) g + 0 * (zi t L i * (B.tr * C.tr))
    simpa using this
  have z : zi t L i ≤ 4 := by
    grw [zi, ← h.good.G0, inv_anti₀ (by norm_num) (h i).1, (h i).2]; /-> ⊢ (1 / 3 + (1 / 7)⁻¹) / 2 - 0 ≤ 4 -/ norm_num
  have g2 (n : ℤ) (hn : n.natAbs ≤ 2 * N) : g 0 - 8 / N ≤ g n := by
    have : 0 ≤ g n - g 0 + _ := r (.proj (n : ZMod (L + 1)) - .proj 0) (2 * N) fun l h0 h1 => by
      --> l : ℝ;  h0 : 0 < l;  h1 : l ≤ 1
      --> ⊢ 0 ≤ (LinearMap.proj ↑n - LinearMap.proj 0) (ker l) + 2 * ↑N * ((1 - l ^ (L + 1)) * mass l)
      have m : 1 - l ≤ mass l := by rw [mass]; field_simp; /-> ⊢ l * (1 - l) * 2 ≤ 1 - l ^ 2 -/ nlinarith [sq_nonneg (1 - l)]
      have := q h0 h1 (L + 1)
      --> this : 0 ≤ 1 - l ^ (L + 1)
      have := q h0 h1 n.natAbs
      --> this : 0 ≤ 1 - l ^ n.natAbs
      have := sub_nonneg.2 h1
      --> this : 0 ≤ 1 - l
      change 0 ≤ ker l (n : ZMod (L + 1)) - ker l 0 + _
      --> ⊢ 0 ≤ ker l ↑n - ker l 0 + 2 * ↑N * ((1 - l ^ (L + 1)) * mass l)
      grw [← neg_sub, ker_int l (by omega), k l (by omega), ← pow_le_pow_of_le_one h0.le h1 (Nat.sub_le (L + 1) n.natAbs),
        pow_gap h0.le n.natAbs, hn, ← m]
      --> ⊢ 0 ≤ -(↑(2 * N) * (1 - l) * (1 - l ^ (L + 1))) + 2 * ↑N * ((1 - l ^ (L + 1)) * (1 - l))
      push_cast; /-> ⊢ 0 ≤ -(2 * ↑N * (1 - l) * (1 - l ^ (L + 1))) + 2 * ↑N * ((1 - l ^ (L + 1)) * (1 - l)) -/ linarith
    --> this : 0 ≤ g ↑n - g 0 + 2 * ↑N * (zi t L i * (B.tr * C.tr))
    have _ := B.tr0; have _ := C.tr0
    --> x✝¹ : 0 ≤ B.tr;  x✝ : 0 ≤ C.tr
    grw [z, b.1, c.1] at this
    --> this : 0 ≤ g ↑n - g 0 + 2 * ↑N * (4 * (1 / ↑N * (1 / ↑N)))
    linarith [show 2 * N * (4 * (1 / N * (1 / N))) = (8 / N : ℝ) by field_simp; /-> ⊢ 2 * 4 = 8 -/ norm_num]
  grw [e, e, a.2 _ _ g0 fun n _ => g1 n, uni_eq, ← sum_le_sum fun i hi => sum_le_sum fun j hj =>
    g2 ((i : ℕ) - (j : ℕ)) (by rw [mem_range (n := 2 * N)] at hi hj; /-> r : Rep g (zi t L i✝ * (B.tr * C.tr));  e : ∀ (A : Kern), ten t L i✝ A B C = A.form fun a => g ↑a;  z : zi t L i✝ ≤ 4;  i : ℕ;  hi : i < 2 * N;  j : ℕ;  hj : j < 2 * N  ⊢ (↑i - ↑j).natAbs ≤ 2 * N -/ omega)]
  --> ⊢ g 0 ≤ (↑(2 * N))⁻¹ * (↑(2 * N))⁻¹ * ∑ i ∈ range (2 * N), ∑ i ∈ range (2 * N), (g 0 - 8 / ↑N) + 8 / ↑N
  apply le_of_eq; simp; field_simp; /-> ⊢ g 0 * ↑N = g 0 * ↑N - 8 + 8 -/ ring

def Decay (t : Fin 3 → ℝ) : Prop := ∀ ε : ℝ, 0 < ε → ∃ s : Finset Site, ∀ x ∉ s, ∀ᶠ L in atTop, GG t (pr L x) ≤ ε

lemma Nice.small0 (h : Nice t) (d : Decay t) {ε : ℝ} (hε : 0 < ε) :
    ∀ᶠ N in atTop, ∀ᶠ L in atTop, ten t L 0 (uni N) (uni N) (uni N) ≤ 2 * ε := by
  obtain ⟨s, d⟩ := d ε hε
  --> s : Finset Site;  d : ∀ x ∉ s, ∀ᶠ (L : ℕ) in atTop, GG t ((pr L) x) ≤ ε
  let T := s.image (· 0)
  filter_upwards [eventually_gt_atTop 0, (tendsto_const_div_atTop_nhds_zero_nat (#T : ℝ)).eventually_le_const hε] with N hN k
  --> N : ℕ;  hN : 0 < N;  k : ↑(#T) / ↑N ≤ ε
  --> ⊢ ∀ᶠ (L : ℕ) in atTop, ten t L 0 (uni N) (uni N) (uni N) ≤ 2 * ε
  have : ∀ᶠ L in atTop, ∀ a ∈ Icc (-N : ℤ) N, ∀ b ∈ Icc (-N : ℤ) N, ∀ c ∈ Icc (-N : ℤ) N,
      GG t (pr L ![a, b, c]) ≤ ε + if a ∈ T then 1 else 0 := by
    simp only [eventually_all_finset]
    --> ⊢ ∀ i ∈ Icc (-↑N) ↑N, ∀ i_1 ∈ Icc (-↑N) ↑N, ∀ i_2 ∈ Icc (-↑N) ↑N, ∀ᶠ (x : ℕ) in atTop, GG t ((pr x) ![i, i_1, i_2]) ≤ ε + if i ∈ T then 1 else 0
    intro a _ b _ c _
    --> a : ℤ;  a✝² : a ∈ Icc (-↑N) ↑N;  b : ℤ;  a✝¹ : b ∈ Icc (-↑N) ↑N;  c : ℤ;  a✝ : c ∈ Icc (-↑N) ↑N
    --> ⊢ ∀ᶠ (x : ℕ) in atTop, GG t ((pr x) ![a, b, c]) ≤ ε + if a ∈ T then 1 else 0
    split_ifs with e
    --> e : a ∈ T  ⊢ ∀ᶠ (x : ℕ) in atTop, GG t ((pr x) ![a, b, c]) ≤ ε + 1
    · exact .of_forall fun L => (h.good.G1 _).trans (by linarith)
    --> e : a ∉ T  ⊢ ∀ᶠ (x : ℕ) in atTop, GG t ((pr x) ![a, b, c]) ≤ ε + 0
    · rw [add_zero]; /-> ⊢ ∀ᶠ (x : ℕ) in atTop, GG t ((pr x) ![a, b, c]) ≤ ε -/ exact d _ fun m => e (mem_image_of_mem (· 0) m)
  filter_upwards [this] with L hL
  --> L : ℕ
  --> hL : ∀ a ∈ Icc (-↑N) ↑N, ∀ b ∈ Icc (-↑N) ↑N, ∀ c ∈ Icc (-↑N) ↑N, GG t ((pr L) ![a, b, c]) ≤ ε + if a ∈ T then 1 else 0
  have u := (subP_uni hN le_rfl).2
  --> u : ∀ (g : ℤ → ℝ) (M : ℝ), 0 ≤ M → (∀ n ∈ Icc (-↑(uni N).N) ↑(uni N).N, g n ≤ M) → (uni N).form g ≤ M
  have a (i) (hi : i ∈ range N) : ∑ j ∈ range N, ((uni N).form fun b => (uni N).form fun c => GG t (pr L ![i - j, b, c])) ≤ N * ε + #T := by
    refine (sum_le_sum (g := fun j : ℕ => ε + if (i - j : ℤ) ∈ T then 1 else 0) fun j hj => ?_).trans ?_
    --> j : ℕ;  hj : j ∈ range N  ⊢ ((uni N).form …) ≤ ε + if ↑i - ↑j ∈ T then 1 else 0
    · refine u _ _ (by positivity) fun b hb => u _ _ (by positivity) (hL (i - j) ?_ b hb)
      --> b : ℤ;  hb : b ∈ Icc (-↑(uni N).N) ↑(uni N).N  ⊢ ↑i - ↑j ∈ Icc (-↑N) ↑N
      simp at hi hj ⊢; /-> hi : i < N;  hj : j < N  ⊢ ↑j ≤ ↑i + ↑N ∧ ↑i ≤ ↑N + ↑j -/ omega
    --> ⊢ ∑ i_1 ∈ range N, (ε + if ↑i - ↑i_1 ∈ T then 1 else 0) ≤ ↑N * ε + ↑(#T)
    simp [sum_add_distrib]
    --> ⊢ #({x ∈ range N | ↑i - ↑x ∈ T}) ≤ #T
    exact card_le_card_of_injOn (fun j : ℕ => (i - j : ℤ)) (fun j hj => (mem_filter.1 hj).2) fun _ _ _ _ => by simp
  simp only [ten, ins0]
  --> ⊢ ((uni N).form fun a => (uni N).form fun b => (uni N).form fun c => GG t ((pr L) ![a, b, c])) ≤ 2 * ε
  grw [uni_eq, sum_le_sum a]
  --> ⊢ (↑N)⁻¹ * (↑N)⁻¹ * ∑ i ∈ range N, (↑N * ε + ↑(#T)) ≤ 2 * ε
  simp; field_simp at k ⊢; /-> k : ↑(#T) ≤ ↑N * ε  ⊢ ↑N * ε + ↑(#T) ≤ ↑N * ε * 2 -/ linarith

lemma Nice.small (h : Nice t) (d : Decay t) {N : ℕ} (hN : 0 < N) (a : SubP N A) : ∀ᶠ L in atTop, ten t L 0 A A A ≤ 50 / N := by
  have st {n A} (hn : 0 < n) (a : SubP n A) {x : ℝ}
      (H : ∀ᶠ L in atTop, ten t L 0 (uni (2 * n)) (uni (2 * n)) (uni (2 * n)) ≤ x + 48 / (2 * n : ℕ)) :
      ∀ᶠ L in atTop, ten t L 0 A A A ≤ x + 48 / n := by
    have u := subP_uni hn (M := 2 * n) (by omega)
    --> u : SubP n (uni (2 * n))
    filter_upwards [H, h.step 0 hn a a a, h.step 1 hn a u a, h.step 2 hn a u u] with L H a b c
    --> L : ℕ;  H : ten t L 0 (uni (2 * n)) (uni (2 * n)) (uni (2 * n)) ≤ x + 48 / ↑(2 * n)
    --> a : ten t L 0 A A A ≤ ten t L 0 (uni (2 * n)) A A + 8 / ↑n
    --> b : ten t L 1 A (uni (2 * n)) A ≤ ten t L 1 (uni (2 * n)) (uni (2 * n)) A + 8 / ↑n
    --> c : ten t L 2 A (uni (2 * n)) (uni (2 * n)) ≤ ten t L 2 (uni (2 * n)) (uni (2 * n)) (uni (2 * n)) + 8 / ↑n
    grw [a, ← ten1, b, ten1, ← ten2, c, ten2, H]
    --> ⊢ x + 48 / ↑(2 * n) + 8 / ↑n + 8 / ↑n + 8 / ↑n ≤ x + 48 / ↑n
    apply le_of_eq; push_cast; /-> ⊢ x + 48 / (2 * ↑n) + 8 / ↑n + 8 / ↑n + 8 / ↑n = x + 48 / ↑n -/ ring
  obtain ⟨M, hM⟩ := eventually_atTop.1 (h.small0 d (ε := 1 / N) (by positivity))
  --> M : ℕ;  hM : ∀ (b : ℕ), M ≤ b → ∀ᶠ (L : ℕ) in atTop, ten t L 0 (uni b) (uni b) (uni b) ≤ 2 * (1 / ↑N)
  have (j : ℕ) : ∀ n, 0 < n → M ≤ n + j → ∀ᶠ L in atTop, ten t L 0 (uni n) (uni n) (uni n) ≤ 2 * (1 / N) + 48 / n := by
    induction j with
    --> ⊢ ∀ (n : ℕ), 0 < n → M ≤ n + 0 → ∀ᶠ (L : ℕ) in atTop, ten t L 0 (uni n) (uni n) (uni n) ≤ 2 * (1 / ↑N) + 48 / ↑n
    | zero => exact fun n _ k => (hM n k).mono fun L l => l.trans (by simp; /-> n : ℕ;  x✝ : 0 < n;  k : M ≤ n + 0;  L : ℕ;  l : ten t L 0 (uni n) (uni n) (uni n) ≤ 2 * (1 / ↑N)  ⊢ 0 ≤ 48 / ↑n -/ positivity)
    --> ih : ∀ (n : ℕ), 0 < n → M ≤ n + j → ∀ᶠ (L : ℕ) in atTop, ten t L 0 (uni n) (uni n) (uni n) ≤ 2 * (1 / ↑N) + 48 / ↑n
    --> ⊢ ∀ (n : ℕ), 0 < n → M ≤ n + (j + 1) → …
    | succ j ih => exact fun n hn k => st hn (subP_uni hn le_rfl) (ih _ (by omega) (by omega))
  exact (st hN a (this M _ (by omega) (by omega))).mono fun L l => l.trans_eq (by ring)

theorem Nice.bump (h : Nice t) (d : Decay t) {M : ℕ} (hM : 0 < M) {q : ℝ} (hq : q = 1 - 1 / M) {w : ℝ} (hw : 0 ≤ w) :
    ∀ᶠ N in atTop, ∀ᶠ L in atTop, ten t L 0 ((geoK q N).smul w) ((geoK q N).smul w) ((geoK q N).smul w) ≤ 400 * M ^ 2 * w ^ 3 := by
  have q0 : 0 ≤ q := by simpa [hq] using M.cast_inv_le_one
  have q1 : q < 1 := by simpa [hq]
  have e : 1 / M = 1 - q := by linarith
  have := ((hasSum_geometric_of_lt_one (sq_nonneg q) (by nlinarith)).tendsto_sum_nat.comp
    (tendsto_add_atTop_nat 1)).inv₀ (inv_ne_zero (by nlinarith))
  --> this : Tendsto (fun x => (((fun n => ∑ i ∈ range n, (q ^ 2) ^ i) ∘ fun a => a + 1) x)⁻¹) atTop (𝓝 (1 - q ^ 2)⁻¹⁻¹)
  filter_upwards [this.eventually_le_const (u := (2 * (1 / M) : ℝ)) (show (1 - q ^ 2)⁻¹⁻¹ < _ by rw [inv_inv, e]; nlinarith)] with N hN
  --> N : ℕ;  hN : (((fun n => ∑ i ∈ range n, (q ^ 2) ^ i) ∘ fun a => a + 1) N)⁻¹ ≤ 2 * (1 / ↑M)
  --> ⊢ ∀ᶠ (L : ℕ) in atTop, …
  have g : (gtr q (N + 1))⁻¹ ≤ 2 * (1 / M) := by simpa [gtr] using hN
  have := zero_lt_one.trans_le (gtr_ge q N)
  --> this : 0 < gtr (↑q) (N + 1)
  have k (g) : ((geoK q N).smul w).form g = w * (gtr q (N + 1))⁻¹ * M ^ 2 * (Kern.real (N + 1) (q ^ · * (1 / M))).form g := by
    rw [Kern.smul_form _ hw, geoK, Kern.smul_form _ (by positivity)]
    --> ⊢ w * ((gtr (↑q) (N + 1))⁻¹ * (geo (↑q) (N + 1)).form g) = …
    simp [Kern.eq, Kern.real, geo, ← Complex.ofReal_pow, mul_sum]
    --> ⊢ ∑ x ∈ range (N + 1), ∑ i ∈ range (N + 1), w * ((gtr (↑q) (N + 1))⁻¹ * (q ^ x * q ^ i * g (↑x - ↑i))) = ∑ x ∈ range (N + 1), ∑ i ∈ range (N + 1), w * (gtr (↑q) (N + 1))⁻¹ * ↑M ^ 2 * (q ^ x * (↑M)⁻¹ * (q ^ i * (↑M)⁻¹) * g (↑x - ↑i))
    congr! 2; /-> a✝¹ : x✝¹ ∈ range (N + 1);  a✝ : x✝ ∈ range (N + 1)  ⊢ w * ((gtr (↑q) (N + 1))⁻¹ * (q ^ x✝¹ * q ^ x✝ * g (↑x✝¹ - ↑x✝))) = w * (gtr (↑q) (N + 1))⁻¹ * ↑M ^ 2 * (q ^ x✝¹ * (↑M)⁻¹ * (q ^ x✝ * (↑M)⁻¹) * g (↑x✝¹ - ↑x✝)) -/ field_simp
  filter_upwards [h.small d hM (subP_real (n := N + 1) (c := (q ^ · * (1 / M))) (fun _ => by positivity)
    (fun n => by grw [pow_le_one₀ q0 q1.le, one_mul]) (by rw [← sum_mul, e, geom_sum_mul_neg]; simp [q0]))] with L hL
  --> L : ℕ
  --> hL : ten t L 0 (Kern.real (N + 1) fun x => q ^ x * (1 / ↑M)) (Kern.real (N + 1) fun x => q ^ x * (1 / ↑M)) (Kern.real (N + 1) fun x => q ^ x * (1 / ↑M)) ≤ 50 / ↑M
  simp only [ten, k, Kern.mul] at hL ⊢
  --> hL : (….form fun a => ….form fun b => ….form fun c => GG t ((pr L) (Fin.insertNth 0 a ![b, c]))) ≤ 50 / ↑M
  --> ⊢ w * (gtr (↑q) (N + 1))⁻¹ * ↑M ^ 2 * (w * (gtr (↑q) (N + 1))⁻¹ * ↑M ^ 2 * (w * (gtr (↑q) (N + 1))⁻¹ * ↑M ^ 2 * (Kern.real (N + 1) fun x => q ^ x * (1 / ↑M)).form fun n => (Kern.real (N + 1) fun x => q ^ x * (1 / ↑M)).form fun n_1 => (Kern.real (N + 1) fun x => q ^ x * (1 / ↑M)).form fun c => GG t ((pr L) (Fin.insertNth 0 n ![n_1, c])))) ≤ 400 * ↑M ^ 2 * w ^ 3
  grw [hL, g, g, g]
  --> ⊢ w * (2 * (1 / ↑M)) * ↑M ^ 2 * (w * (2 * (1 / ↑M)) * ↑M ^ 2 * (w * (2 * (1 / ↑M)) * ↑M ^ 2 * (50 / ↑M))) ≤ 400 * ↑M ^ 2 * w ^ 3
  apply le_of_eq; field_simp; /-> ⊢ w ^ 3 * 2 ^ 3 * 50 = w ^ 3 * 400 -/ ring

end
end Is

end

section -- Is.Cut



/-! Soundness of the first part of the numerics: linear inequalities for the two-point function. -/
namespace Is
open Finset Filter Numerics
noncomputable section
set_option maxHeartbeats 300000

lemma flo_spec (n : ℕ) {x : ℝ} (h0 : 0 ≤ x) (h1 : x < 2 ^ n) : flo n x ≤ x ∧ x < flo n x + 1 := by
  induction n generalizing x with
  | zero => rw [flo]; simpa [h0] using h1
  | succ n ih =>
    have := @ih (x * 0.5) (by positivity) (by rw [pow_succ] at h1; linarith)
    rw [flo, if_neg n.succ_ne_zero, floStep, Nat.add_sub_cancel]
    split_ifs with k <;> push_cast at k ⊢ <;> constructor <;> linarith

lemma rnd_spec {y : ℝ} (h : |y| ≤ 1) : ∃ e : ℝ, |e| ≤ 1 ∧ rnd y = 536870912 * (1 + y) + e := by
  rw [abs_le] at h
  --> h : -1 ≤ y ∧ y ≤ 1
  have := flo_spec 31 (x := 536870912 * (1 + y) + 0.3) (by linarith) (by linarith)
  --> this : ↑(flo 31 (536870912 * (1 + y) + 0.3)) ≤ 536870912 * (1 + y) + 0.3 ∧ 536870912 * (1 + y) + 0.3 < ↑(flo 31 (536870912 * (1 + y) + 0.3)) + 1
  refine ⟨_, ?_, (add_sub_cancel _ _).symm⟩
  --> ⊢ |↑(rnd y) - 536870912 * (1 + y)| ≤ 1
  rw [abs_le, rnd]; /-> ⊢ -1 ≤ ↑(flo 31 (536870912 * (1 + y) + 0.3)) - 536870912 * (1 + y) ∧ ↑(flo 31 (536870912 * (1 + y) + 0.3)) - 536870912 * (1 + y) ≤ 1 -/ constructor <;> linarith

lemma dot_pos {n : ℕ} (hn : n ≤ 64) (f g : ℕ → ℝ) {F G : ℕ → ℕ} (hF : ∀ a ∈ range n, F a = rnd (f a / ∑ a ∈ range n, |f a|))
    (hG : ∀ a ∈ range n, G a = rnd (g a / ∑ a ∈ range n, |g a|))
    (H : 536870912 * (∑ a ∈ range n, F a + ∑ a ∈ range n, G a + 3) ≤ ∑ a ∈ range n, F a * G a + n * 288230376151711744) :
    0 ≤ ∑ a ∈ range n, f a * g a := by
  have k (f : ℕ → ℝ) : ∑ a ∈ range n, |f a / ∑ a ∈ range n, (|f a|)| ≤ 1 := by
    simp only [abs_div, ← sum_div]; /-> ⊢ (∑ i ∈ range n, |f i|) / |∑ a ∈ range n, |f a|| ≤ 1 -/ exact div_le_one_of_le₀ (le_abs_self _) (abs_nonneg _)
  have m {y z : ℝ} (a : |y| ≤ 1) (b : |z| ≤ 1) : rnd y * rnd z + 288230376151711744 ≤
      536870912 * (rnd y + rnd z + |y| + |z| + 536870912 * (y * z)) + 1 := by
    obtain ⟨d, hd, a⟩ := rnd_spec a
    --> d : ℝ;  hd : |d| ≤ 1;  a : ↑(rnd y) = 536870912 * (1 + y) + d
    obtain ⟨e, he, b⟩ := rnd_spec b
    --> e : ℝ;  he : |e| ≤ 1;  b : ↑(rnd z) = 536870912 * (1 + z) + e
    have (y : ℝ) {e : ℝ} (h : |e| ≤ 1) : y * e ≤ |y| := by grw [le_abs_self (y * e), abs_mul, h, mul_one]
    rw [a, b]; /-> ⊢ (536870912 * (1 + y) + d) * (536870912 * (1 + z) + e) + 288230376151711744 ≤ 536870912 * (536870912 * (1 + y) + d + (536870912 * (1 + z) + e) + |y| + |z| + 536870912 * (y * z)) + 1 -/ linarith [this y he, this z hd, this d he]
  have l (f : ℕ → ℝ) (a) (ha : a ∈ range n) := (k f).trans' (single_le_sum (fun _ _ => abs_nonneg _) ha)
  --> l : ∀ (f : ℕ → ℝ), ∀ a ∈ range n, |f a / ∑ a ∈ range n, |f a|| ≤ 1
  have := sum_le_sum fun a ha => m (l f a ha) (l g a ha)
  --> this : ∑ i ∈ range n, (↑(rnd (f i / ∑ a ∈ range n, |f a|)) * ↑(rnd (g i / ∑ a ∈ range n, |g a|)) + 288230376151711744) ≤ ∑ i ∈ range n, (536870912 * (↑(rnd (f i / ∑ a ∈ range n, |f a|)) + ↑(rnd (g i / ∑ a ∈ range n, |g a|)) + |f i / ∑ a ∈ range n, |f a|| + |g i / ∑ a ∈ range n, |g a|| + 536870912 * ((f i / ∑ a ∈ range n, |f a|) * (g i / ∑ a ∈ range n, |g a|))) + 1)
  simp +contextual only [sum_add_distrib, ← mul_sum, ← hF, ← hG, sum_const, card_range, nsmul_eq_mul,
    div_mul_div_comm, ← sum_div] at this
  --> this : ∑ x ∈ range n, ↑(F x) * ↑(G x) + ↑n * 288230376151711744 ≤ 536870912 * (∑ x ∈ range n, ↑(F x) + ∑ x ∈ range n, ↑(G x) + ∑ x ∈ range n, |f x / ∑ a ∈ range n, |f a|| + ∑ x ∈ range n, |g x / ∑ a ∈ range n, |g a|| + 536870912 * ((∑ i ∈ range n, f i * g i) / ((∑ a ∈ range n, |f a|) * ∑ a ∈ range n, |g a|))) + ↑n * 1
  rify at H hn
  --> H : 536870912 * (∑ x ∈ range n, ↑(F x) + ∑ x ∈ range n, ↑(G x) + 3) ≤ ∑ x ∈ range n, ↑(F x) * ↑(G x) + ↑n * 288230376151711744
  --> hn : ↑n ≤ 64
  by_contra! e
  --> e : ∑ a ∈ range n, f a * g a < 0  ⊢ False
  have := div_nonpos_of_nonpos_of_nonneg e.le (by positivity : 0 ≤ (∑ a ∈ range n, |f a|) * ∑ a ∈ range n, |g a|)
  --> this : (∑ a ∈ range n, f a * g a) / ((∑ a ∈ range n, |f a|) * ∑ a ∈ range n, |g a|) ≤ 0
  linarith [k f, k g]

lemma sP_eval {i a : ℕ} {s l : ℝ} (hs : 0 ≤ s) (hl : l = (sL1 i + sL0 i * s) / (1 + s)) (j N : ℕ) (hN : 2 * j + 5 ≤ N) :
    ∑ k ∈ range N, sP i a j k * s ^ k =
      (1 + s) ^ (2 * j + 4) * ((∑ x ∈ range 5, sU a x * l ^ x) * ∏ m ∈ range j, sQ a (m + 5) l l) := by
  induction j generalizing N with
  | zero =>
    --> hN : 2 * 0 + 5 ≤ N
    --> ⊢ ∑ k ∈ range N, sP i a 0 k * s ^ k = (1 + s) ^ (2 * 0 + 4) * ((∑ x ∈ range 5, sU a x * l ^ x) * ∏ m ∈ range 0, sQ a (m + 5) l l)
    rw [← sum_subset (range_mono hN) fun k _ h => by rw [sP, if_pos (by simpa using h), zero_mul]]
    --> ⊢ ∑ x ∈ range (2 * 0 + 5), sP i a 0 x * s ^ x = …
    unfold sP; simp [sum_range_succ, Nat.choose, hl]; field_simp; ring
  | succ j ih =>
    --> ih : ∀ (N : ℕ), 2 * j + 5 ≤ N → ∑ k ∈ range N, sP i a j k * s ^ k = (1 + s) ^ (2 * j + 4) * ((∑ x ∈ range 5, sU a x * l ^ x) * ∏ m ∈ range j, sQ a (m + 5) l l)
    --> hN : 2 * (j + 1) + 5 ≤ N
    --> ⊢ ∑ k ∈ range N, sP i a (j + 1) k * s ^ k = (1 + s) ^ (2 * (j + 1) + 4) * ((∑ x ∈ range 5, sU a x * l ^ x) * ∏ m ∈ range (j + 1), sQ a (m + 5) l l)
    obtain ⟨N, rfl⟩ : ∃ M, N = M + 1 + 1 := ⟨N - 2, by omega⟩
    --> ⊢ ∑ k ∈ range (N + 1 + 1), sP i a (j + 1) k * s ^ k = …
    have z (k) (h : 2 * j + 5 ≤ k) : sP i a j k = 0 := by rw [sP, if_pos h]
    have e (k) := (sP.eq_1 i a (j + 1) k).trans (ite_eq_right_iff.2 fun h => by simp (disch := omega) [z])
    --> e : ∀ (k : ℕ), sP i a (j + 1) k = if j + 1 = 0 then ∑ x ∈ range 5, ∑ m ∈ range (k + 1), sU a x * ↑(x.choose m) * ↑((4 - x).choose (k - m)) * sL1 i ^ (x - m) * sL0 i ^ m else (sQ a (j + 1 + 4) (sL1 i) (sL1 i) * sP i a (j + 1 - 1) k + 2 * sQ a (j + 1 + 4) (sL0 i) (sL1 i) * if k < 1 then 0 else sP i a (j + 1 - 1) (k - 1)) + sQ a (j + 1 + 4) (sL0 i) (sL0 i) * if k < 2 then 0 else sP i a (j + 1 - 1) (k - 2)
    have b : ∑ k ∈ range (N + 1 + 1), (if k < 1 then 0 else sP i a j (k - 1)) * s ^ k =
        (∑ k ∈ range (N + 1), sP i a j k * s ^ k) * s := by
      rw [sum_range_succ']; /-> ⊢ ∑ k ∈ range (N + 1), (if k + 1 < 1 then 0 else sP i a j (k + 1 - 1)) * s ^ (k + 1) + (if 0 < 1 then 0 else sP i a j (0 - 1)) * s ^ 0 = … -/ simp [sum_mul, pow_succ, mul_assoc]
    have c : ∑ k ∈ range (N + 1 + 1), (if k < 2 then 0 else sP i a j (k - 2)) * s ^ k =
        (∑ k ∈ range N, sP i a j k * s ^ k) * s * s := by
      simp [sum_range_succ', sum_mul, pow_succ, mul_assoc]
    have q : sQ a (j + 5) l l = (sQ a (j + 5) (sL1 i) (sL1 i) + 2 * sQ a (j + 5) (sL0 i) (sL1 i) * s +
        sQ a (j + 5) (sL0 i) (sL0 i) * s ^ 2) / (1 + s) ^ 2 := by
      simp only [sQ, hl]; split_ifs <;> field_simp <;> ring
    simp only [e, if_neg j.add_one_ne_zero, Nat.add_sub_cancel, add_mul, mul_assoc, sum_add_distrib, ← mul_sum, b, c]
    --> ⊢ sQ a (j + 1 + 4) (sL1 i) (sL1 i) * ∑ i_1 ∈ range (N + 1 + 1), sP i a j i_1 * s ^ i_1 + 2 * (sQ a (j + 1 + 4) (sL0 i) (sL1 i) * ((∑ k ∈ range (N + 1), sP i a j k * s ^ k) * s)) + sQ a (j + 1 + 4) (sL0 i) (sL0 i) * ((∑ k ∈ range N, sP i a j k * s ^ k) * (s * s)) = …
    iterate 3 rw [ih _ (by omega)]
    --> ⊢ sQ a (j + 1 + 4) (sL1 i) (sL1 i) * ((1 + s) ^ (2 * j + 4) * ((∑ x ∈ range 5, sU a x * l ^ x) * ∏ m ∈ range j, sQ a (m + 5) l l)) + 2 * (sQ a (j + 1 + 4) (sL0 i) (sL1 i) * ((1 + s) ^ (2 * j + 4) * ((∑ x ∈ range 5, sU a x * l ^ x) * ∏ m ∈ range j, sQ a (m + 5) l l) * s)) + sQ a (j + 1 + 4) (sL0 i) (sL0 i) * ((1 + s) ^ (2 * j + 4) * ((∑ x ∈ range 5, sU a x * l ^ x) * ∏ m ∈ range j, sQ a (m + 5) l l) * (s * s)) = …
    rw [prod_range_succ, q]
    --> ⊢ … = (1 + s) ^ (2 * (j + 1) + 4) * ((∑ x ∈ range 5, sU a x * l ^ x) * ((∏ x ∈ range j, sQ a (x + 5) l l) * ((sQ a (j + 5) (sL1 i) (sL1 i) + 2 * sQ a (j + 5) (sL0 i) (sL1 i) * s + sQ a (j + 5) (sL0 i) (sL0 i) * s ^ 2) / (1 + s) ^ 2)))
    have : 0 < 1 + s := by positivity
    generalize 1 + s = u at *
    --> u : ℝ;  hl : l = (sL1 i + sL0 i * s) / u
    --> ih : ∀ (N : ℕ), 2 * j + 5 ≤ N → ∑ k ∈ range N, sP i a j k * s ^ k = u ^ (2 * j + 4) * …
    --> q : sQ a (j + 5) l l = … / u ^ 2;  this : 0 < u
    --> ⊢ sQ a (j + 1 + 4) (sL1 i) (sL1 i) * (u ^ (2 * j + 4) * …) + 2 * (sQ a (j + 1 + 4) (sL0 i) (sL1 i) * (u ^ (2 * j + 4) * … * s)) + sQ a (j + 1 + 4) (sL0 i) (sL0 i) * (u ^ (2 * j + 4) * … * (s * s)) = u ^ (2 * (j + 1) + 4) * ((∑ x ∈ range 5, sU a x * l ^ x) * ((∏ x ∈ range j, sQ a (x + 5) l l) * (… / u ^ 2)))
    field_simp; /-> ⊢ ((u ^ (2 * j + 4) * ∑ x ∈ range 5, sU a x * l ^ x) * ∏ m ∈ range j, sQ a (m + 5) l l) * (sQ a (j + 1 + 4) (sL1 i) (sL1 i) + 2 * sQ a (j + 1 + 4) (sL0 i) (sL1 i) * s + s ^ 2 * sQ a (j + 1 + 4) (sL0 i) (sL0 i)) * u ^ 2 = … * (sQ a (j + 1 + 4) (sL1 i) (sL1 i) + 2 * sQ a (j + 1 + 4) (sL0 i) (sL1 i) * s + s ^ 2 * sQ a (j + 1 + 4) (sL0 i) (sL0 i)) * u ^ (2 * (j + 1) + 4) -/ ring

def rho (a : ℕ) : ℂ := ⟨sRe a, sIm a⟩
def kerns (a N : ℕ) : Kern := if a < 5 then .real 5 (sC a) else (geoK (rho a) N).smul (sW a)
def curve (a : ℕ) (l : ℝ) : ℝ := (∑ x ∈ range 5, sU a x * l ^ x) * if a < 5 then 1 else sQ a a l l / sQ 0 a l l

lemma kerns_form {a N : ℕ} (ha : a < 5) (g : ℤ → ℝ) (hg : ∀ n, g n = g |n|) :
    (kerns a N).form g = ∑ x ∈ range 5, sU a x * g x := by
  simp only [kerns, sU, if_pos ha, sum_mul]
  --> ⊢ (Kern.real 5 (sC a)).form g = ∑ x ∈ range 5, ∑ x_1 ∈ range 5, ∑ i ∈ range 5, (if x_1 - i + (i - x_1) = x then sC a x_1 * sC a i else 0) * g ↑x
  rw [← sum_comm_cycle]
  --> ⊢ (Kern.real 5 (sC a)).form g = ∑ x ∈ range 5, ∑ y ∈ range 5, ∑ z ∈ range 5, (if x - y + (y - x) = z then sC a x * sC a y else 0) * g ↑z
  simp [Kern.eq, Kern.real]
  --> ⊢ ∑ x ∈ range 5, ∑ x_1 ∈ range 5, sC a x * sC a x_1 * g (↑x - ↑x_1) = ∑ x ∈ range 5, ∑ x_1 ∈ range 5, if x - x_1 + (x_1 - x) < 5 then sC a x * sC a x_1 * g (↑(x - x_1) + ↑(x_1 - x)) else 0
  congr! 2 with i hi j hj
  --> i : ℕ;  hi : i ∈ range 5;  j : ℕ;  hj : j ∈ range 5
  --> ⊢ sC a i * sC a j * g (↑i - ↑j) = if i - j + (j - i) < 5 then sC a i * sC a j * g (↑(i - j) + ↑(j - i)) else 0
  rw [mem_range] at hi hj
  --> hi : i < 5;  hj : j < 5
  rw [if_pos (by omega), hg, ← Int.natCast_natAbs]; congr; /-> ⊢ (↑i - ↑j).natAbs = i - j + (j - i) -/ omega

lemma nice (h : Facts) : Nice (tt ·) := fun i => h.1 i i.2

lemma rho_lt (h : Facts) {a} (ha : a < sN) : ‖rho a‖ < 1 := by
  have := (h.2.1.2.2.2.2.2 a ha).2
  --> this : sAbs a < 1
  rw [sAbs, if_neg ha.ne] at this
  --> this : sRe a * sRe a + sIm a * sIm a < 1
  rwa [← sq_lt_one_iff₀ (norm_nonneg _), Complex.sq_norm]

lemma sQ_eq {a} (h5 : 5 ≤ a) (ha : a < sN) (l : ℝ) : sQ 0 a l l = Complex.normSq (1 - rho a * l) := by
  simp [sQ, show 0 ≠ a by omega, ha.ne, sAbs, Complex.normSq_apply, rho]; /-> ⊢ 1 + (sRe a * sRe a + sIm a * sIm a) * l * l - sRe a * (l + l) = (1 - sRe a * l) * (1 - sRe a * l) + sIm a * l * (sIm a * l) -/ ring

lemma sQ_pos (h : Facts) {a l} (h5 : 5 ≤ a) (ha : a ≤ sN) (hl : l ∈ Set.Ioc 0 1) : 0 < sQ 0 a l l := by
  rcases ha.eq_or_lt with e | ha
  --> e : a = sN
  · rw [sQ, if_neg (by omega), if_pos e]; /-> ⊢ 0 < l + l -/ linarith [hl.1]
  --> ha : a < sN
  rw [sQ_eq h5 ha, Complex.normSq_pos, sub_ne_zero]
  --> ⊢ 1 ≠ rho a * ↑l
  refine ne_of_apply_ne norm (ne_of_gt ?_)
  --> ⊢ ‖rho a * ↑l‖ < ‖1‖
  simp [abs_of_pos hl.1]; grw [hl.2]; /-> ⊢ ‖rho a‖ * 1 < 1 -/ simpa using rho_lt h ha

lemma appr_kerns (h : Facts) (a) (ha : a ∈ range sN) : Appr (curve a) (kerns a) := by
  rw [mem_range] at ha
  --> ha : a < sN
  by_cases h5 : a < 5
  --> h5 : a < 5
  · have (N : ℕ) (l) : (kerns a N).form (pw l) = curve a l := by rw [kerns_form h5] <;> simp [pw, curve, h5, Int.natAbs_abs]
    simp [Appr, Kern.tr_eq, this, tendsto_const_nhds]
  --> h5 : ¬a < 5
  have e (l) (p : 0 < sQ 0 a l l) : curve a l = sW a * pois (rho a) l := by
    rw [pois, Complex.inv_re, ← sQ_eq (by omega) ha]
    --> ⊢ curve a l = sW a * (2 * ((1 - rho a * ↑l).re / sQ 0 a l l) - 1)
    simp [curve, sU, h5, rho, -mul_eq_mul_left_iff]; field_simp
    --> ⊢ sW a * sQ a a l l = sW a * (2 * (1 - sRe a * l) - sQ 0 a l l)
    rw [sQ, sQ, if_pos rfl, if_neg (by omega), if_neg ha.ne]; /-> ⊢ sW a * (1 - sAbs a * l * l) = sW a * (2 * (1 - sRe a * l) - (1 + sAbs a * l * l - sRe a * (l + l))) -/ ring
  obtain ⟨b, c⟩ := (appr_geo (rho_lt h ha)).smul (h.2.1.2.2.2.2.2 a ha).1
  --> b : ∀ (N : ℕ), ((fun N => (geoK (rho a) N).smul (sW a)) N).tr = (fun x => sW a * pois (rho a) x) 0
  --> c : Tendsto (fun p => ((fun N => (geoK (rho a) N).smul (sW a)) p.1).form (pw p.2) - (fun x => sW a * pois (rho a) x) p.2) UF (nhds 0)
  simp only [Appr, kerns, if_neg h5, e 0 (by simp [sQ, ha.ne])]
  --> ⊢ (∀ (N : ℕ), ((geoK (rho a) N).smul (sW a)).tr = sW a * pois (rho a) 0) ∧ Tendsto (fun p => ((geoK (rho a) p.1).smul (sW a)).form (pw p.2) - curve a p.2) UF (nhds 0)
  exact ⟨b, c.congr' (eventually_prod_principal_iff.2 (.of_forall fun N l hl => by
    --> N : ℕ;  l : ℝ;  hl : l ∈ Set.Ioc 0 1
    --> ⊢ ((fun N => (geoK (rho a) N).smul (sW a)) (N, l).1).form (pw (N, l).2) - (fun x => sW a * pois (rho a) x) (N, l).2 = … (N, l)
    simp only [e l (sQ_pos h (by omega) ha.le hl)]))⟩

def Cov (f : ℕ → ℝ) (i : ℕ) : Prop :=
  ∀ l ∈ Set.Ioc 0 1, sL0 i < l → l ≤ sL1 i → 0 ≤ ∑ a ∈ range (sN + 1), f a * curve a l

lemma cov_split {f i} (h : ∀ j ∈ range 4, Cov f (4 * i + j + 1)) : Cov f i := by
  intro l hl a b
  --> l : ℝ;  hl : l ∈ Set.Ioc 0 1;  a : sL0 i < l;  b : l ≤ sL1 i
  --> ⊢ 0 ≤ ∑ a ∈ range (sN + 1), f a * curve a l
  have k (j) (hj : j < 4) := h j (mem_range.2 hj) l hl
  --> k : ∀ j < 4, sL0 (4 * i + j + 1) < l → l ≤ sL1 (4 * i + j + 1) → 0 ≤ ∑ a ∈ range (sN + 1), f a * curve a l
  have e (j) (hj : j < 4) : (4 * i + j) / 4 = i := by omega
  unfold sL0 sL1 at k
  --> k : ∀ j < 4, (if 4 * i + j + 1 = 0 then 0 else if (4 * i + j + 1) % 4 = 1 then sL0 ((4 * i + j + 1 - 1) / 4) else sPt (4 * i + j + 1 - 1)) < l → (l ≤ if 4 * i + j + 1 = 0 then 1 else if (4 * i + j + 1) % 4 = 0 then sL1 ((4 * i + j + 1 - 1) / 4) else sPt (4 * i + j + 1)) → …
  simp +contextual only [Nat.add_sub_cancel, e] at k
  --> k : ∀ j < 4, (if 4 * i + j + 1 = 0 then 0 else if (4 * i + j + 1) % 4 = 1 then sL0 i else sPt (4 * i + j)) < l → (l ≤ if 4 * i + j + 1 = 0 then 1 else if (4 * i + j + 1) % 4 = 0 then sL1 i else sPt (4 * i + j + 1)) → …
  have a := k 0; have b := k 1; have c := k 2; have d := k 3
  --> a : 0 < 4 → (if 4 * i + 0 + 1 = 0 then 0 else if (4 * i + 0 + 1) % 4 = 1 then sL0 i else sPt (4 * i + 0)) < l → (l ≤ if 4 * i + 0 + 1 = 0 then 1 else if (4 * i + 0 + 1) % 4 = 0 then sL1 i else sPt (4 * i + 0 + 1)) → 0 ≤ ∑ a ∈ range (sN + 1), f a * curve a l
  --> b : 1 < 4 → (if 4 * i + 1 + 1 = 0 then 0 else if (4 * i + 1 + 1) % 4 = 1 then sL0 i else sPt (4 * i + 1)) < l → (l ≤ if 4 * i + 1 + 1 = 0 then 1 else if (4 * i + 1 + 1) % 4 = 0 then sL1 i else sPt (4 * i + 1 + 1)) → 0 ≤ ∑ a ∈ range (sN + 1), f a * curve a l
  --> c : 2 < 4 → (if 4 * i + 2 + 1 = 0 then 0 else if (4 * i + 2 + 1) % 4 = 1 then sL0 i else sPt (4 * i + 2)) < l → (l ≤ if 4 * i + 2 + 1 = 0 then 1 else if (4 * i + 2 + 1) % 4 = 0 then sL1 i else sPt (4 * i + 2 + 1)) → 0 ≤ ∑ a ∈ range (sN + 1), f a * curve a l
  --> d : 3 < 4 → (if 4 * i + 3 + 1 = 0 then 0 else if (4 * i + 3 + 1) % 4 = 1 then sL0 i else sPt (4 * i + 3)) < l → (l ≤ if 4 * i + 3 + 1 = 0 then 1 else if (4 * i + 3 + 1) % 4 = 0 then sL1 i else sPt (4 * i + 3 + 1)) → 0 ≤ ∑ a ∈ range (sN + 1), f a * curve a l
  simp [add_assoc] at a b c d
  --> a : sL0 i < l → l ≤ sPt (4 * i + 1) → 0 ≤ ∑ a ∈ range (sN + 1), f a * curve a l
  --> b : sPt (4 * i + 1) < l → l ≤ sPt (4 * i + 2) → 0 ≤ ∑ a ∈ range (sN + 1), f a * curve a l
  --> c : sPt (4 * i + 2) < l → l ≤ sPt (4 * i + 3) → 0 ≤ ∑ a ∈ range (sN + 1), f a * curve a l
  --> d : sPt (4 * i + 3) < l → l ≤ sL1 i → 0 ≤ ∑ a ∈ range (sN + 1), f a * curve a l
  clear k e; grind

lemma cov_ctrl (h : Facts) {f : ℕ → ℝ} {i} (H : ∀ k ∈ range sK, 0 ≤ ∑ a ∈ range (sN + 1), f a * sP i a (sN - 4) k) : Cov f i := by
  intro l hl a b
  --> l : ℝ;  hl : l ∈ Set.Ioc 0 1;  a : sL0 i < l;  b : l ≤ sL1 i
  --> ⊢ 0 ≤ ∑ a ∈ range (sN + 1), f a * curve a l
  obtain ⟨s, hs, e⟩ : ∃ s, 0 ≤ s ∧ l = (sL1 i + sL0 i * s) / (1 + s) := by
    rw [← sub_pos] at a; rw [← sub_nonneg] at b
    --> a : 0 < l - sL0 i;  b : 0 ≤ sL1 i - l
    exact ⟨_, div_nonneg b a.le, eq_div_of_mul_eq (by positivity) (by field_simp; /-> ⊢ l * (l - sL0 i + (sL1 i - l)) = sL1 i * (l - sL0 i) + (sL1 i - l) * sL0 i -/ ring)⟩
  have p (m) (hm : m ∈ range (sN - 4)) := sQ_pos h (a := m + 5) (by omega) (by rw [mem_range] at hm; omega) hl
  --> p : ∀ m ∈ range (sN - 4), 0 < sQ 0 (m + 5) l l
  refine nonneg_of_mul_nonneg_left ((sum_nonneg fun k hk => mul_nonneg (H k hk) (pow_nonneg hs k)).trans_eq ?_)
    (mul_pos (by positivity : 0 < (1 + s) ^ (2 * (sN - 4) + 4)) (prod_pos p))
  --> ⊢ ∑ i_1 ∈ range sK, (∑ a ∈ range (sN + 1), f a * sP i a (sN - 4) i_1) * s ^ i_1 = (∑ a ∈ range (sN + 1), f a * curve a l) * ((1 + s) ^ (2 * (sN - 4) + 4) * ∏ i ∈ range (sN - 4), sQ 0 (i + 5) l l)
  simp only [sum_mul, mul_assoc]
  --> ⊢ ∑ x ∈ range sK, ∑ x_1 ∈ range (sN + 1), f x_1 * (sP i x_1 (sN - 4) x * s ^ x) = ∑ x ∈ range (sN + 1), f x * (curve x l * …)
  rw [sum_comm]
  --> ⊢ ∑ y ∈ range (sN + 1), ∑ x ∈ range sK, f y * (sP i y (sN - 4) x * s ^ x) = …
  congr! 1 with a ha
  --> a : ℕ;  ha : a ∈ range (sN + 1)
  --> ⊢ ∑ x ∈ range sK, f a * (sP i a (sN - 4) x * s ^ x) = f a * (curve a l * …)
  have (m) (hm : m ∈ range (sN - 4)) :
      sQ a (m + 5) l l = (if m = a - 5 then if a < 5 then 1 else sQ a a l l / sQ 0 a l l else 1) * sQ 0 (m + 5) l l := by
    by_cases k : a = m + 5
    --> k : a = m + 5
    · simp [k, (p m hm).ne']
    --> k : ¬a = m + 5
    · rw [show sQ a (m + 5) l l = sQ 0 (m + 5) l l by simp [sQ, k]]; /-> ⊢ sQ 0 (m + 5) l l = (if m = a - 5 then if a < 5 then 1 else sQ a a l l / sQ 0 a l l else 1) * sQ 0 (m + 5) l l -/ split_ifs <;> first | omega | simp
  have _ := h.2.1.1
  --> x✝ : 5 < sN
  rw [← mul_sum, sP_eval hs e _ sK le_rfl, prod_congr rfl this, prod_mul_distrib, prod_ite_eq',
    if_pos (by rw [mem_range] at ha ⊢; omega), curve]
  --> ⊢ f a * ((1 + s) ^ (2 * (sN - 4) + 4) * ((∑ x ∈ range 5, sU a x * l ^ x) * ((if a < 5 then 1 else sQ a a l l / sQ 0 a l l) * ∏ x ∈ range (sN - 4), sQ 0 (x + 5) l l))) = f a * (((∑ x ∈ range 5, sU a x * l ^ x) * if a < 5 then 1 else sQ a a l l / sQ 0 a l l) * …)
  ring

lemma idx_div {a n : ℕ} (h : a < n) (b) : (a + b * n) / n = b := by
  rw [Nat.add_mul_div_right _ _ (by omega), Nat.div_eq_of_lt h, zero_add]
lemma idx_mod {a n : ℕ} (h : a < n) (b) : (a + b * n) % n = a := by simp [Nat.mod_eq_of_lt h]

lemma cov_ok (h : Facts) {c i y z} (H : sOk c i y z = 0) : Cov (sCo c i y z) 0 := by
  unfold sOk at H
  extract_lets n co s f fs b0 b1 b2 b3 at H
  --> n : ℕ;  co : ℕ → ℝ;  s : ℝ;  f : ℕ → ℕ;  fs : ℕ;  b0 b1 b2 b3 : ℕ → ℕ
  --> H : ∑ q ∈ range 4, ∑ j ∈ range 4, b3 (4 * (q + 1) + j + 1) = 0
  have a (q) (e : b0 q = 0) : Cov (sCo c i y z) q := cov_ctrl h fun k hk => by
    --> q : ℕ;  e : b0 q = 0;  k : ℕ;  hk : k ∈ range sK
    --> ⊢ 0 ≤ ∑ a ∈ range (sN + 1), sCo c i y z a * sP q a (sN - 4) k
    refine Or.elim (not_not.1 fun m => one_ne_zero (ite_eq_left_iff.1 (sum_eq_zero_iff.1 e k hk) m)) ?_ And.right
    --> ⊢ 536870912 * (fs + sSum (k + q * sK) + 3) ≤ ∑ a ∈ range n, f a * sInt (a + (k + q * sK) * n) + n * 288230376151711744 → …
    refine dot_pos h.2.1.2.1 _ _ (F := f) (G := fun a => sInt (a + (k + q * sK) * n)) (fun _ _ => rfl) fun a ha => ?_
    --> a : ℕ;  ha : a ∈ range sN.succ
    --> ⊢ sInt (a + (k + q * sK) * n) = rnd (sP q a (sN - 4) k / ∑ a ∈ range sN.succ, |sP q a (sN - 4) k|)
    simp only [sInt, n, idx_div, idx_mod, mem_range.1 ha, mem_range.1 hk]; /-> ⊢ rnd (sP q a (sN - 4) k / sNorm q k) = rnd (sP q a (sN - 4) k / ∑ a ∈ range sN.succ, |sP q a (sN - 4) k|) -/ rfl
  have st (b : ℕ → ℕ) (ih : ∀ q, b q = 0 → Cov (sCo c i y z) q) (q)
      (e : (if b0 q = 0 then 0 else ∑ j ∈ range 4, b (4 * q + j + 1)) = 0) : Cov (sCo c i y z) q := by
    split_ifs at e with k
    --> k : b0 q = 0;  e : 0 = 0
    exacts [a q k, cov_split fun j hj => ih _ (sum_eq_zero_iff.1 e j hj)]
  simp only [sum_eq_zero_iff] at H
  --> H : ∀ i ∈ range 4, ∀ i_1 ∈ range 4, b3 (4 * (i + 1) + i_1 + 1) = 0
  exact cov_split fun q hq => cov_split fun j hj => by simpa using st b2 (st b1 (st b0 a)) _ (H q hq j hj)

def gsite (g : ℕ) : Problem.Site := ![(g / 25 : ℕ), (g / 5 % 5 : ℕ), (g % 5 : ℕ)]

lemma sum_range_mul {M : Type} [AddCommMonoid M] (f : ℕ → M) (m n : ℕ) :
    ∑ i ∈ range (m * n), f i = ∑ a ∈ range m, ∑ b ∈ range n, f (a * n + b) := by
  induction m <;> simp [add_mul, sum_range_add, *]

lemma ten_kerns {t L N a b c} (ha : a ∈ range 5) (hb : b ∈ range 5) (hc : c ∈ range 5) :
    ten t L 0 (kerns a N) (kerns b N) (kerns c N) =
      ∑ g ∈ range 125, sU a (g / 25) * sU b (g / 5 % 5) * sU c (g % 5) * GG t (pr L (gsite g)) := by
  have (a b c : ℤ) : GG t (pr L (Fin.insertNth 0 a ![b, c])) = GG t (pr L ![|a|, |b|, |c|]) := by
    rw [GG_abs, ins0]; congr; ext i; /-> i : Fin 3  ⊢ |![a, b, c] i| = ![|a|, |b|, |c|] i -/ fin_cases i <;> rfl
  rw [mem_range] at ha hb hc
  --> ha : a < 5;  hb : b < 5;  hc : c < 5
  simp only [ten, this, kerns_form, ha, hb, hc, abs_abs, implies_true, sum_range_mul _ (5 * 5) 5, mul_sum]
  --> ⊢ ∑ x ∈ range 5, ∑ x_1 ∈ range 5, ∑ i ∈ range 5, sU a x * (sU b x_1 * (sU c i * GG t ((pr L) ![|↑x|, |↑x_1|, |↑i|]))) = ∑ a_1 ∈ range (5 * 5), ∑ b_1 ∈ range 5, sU a ((a_1 * 5 + b_1) / 25) * sU b ((a_1 * 5 + b_1) / 5 % 5) * sU c ((a_1 * 5 + b_1) % 5) * GG t ((pr L) (gsite (a_1 * 5 + b_1)))
  rw [sum_range_mul]
  --> ⊢ … = ∑ a_1 ∈ range 5, ∑ b_1 ∈ range 5, ∑ b_2 ∈ range 5, sU a (((a_1 * 5 + b_1) * 5 + b_2) / 25) * sU b (((a_1 * 5 + b_1) * 5 + b_2) / 5 % 5) * sU c (((a_1 * 5 + b_1) * 5 + b_2) % 5) * GG t ((pr L) (gsite ((a_1 * 5 + b_1) * 5 + b_2)))
  congr! 3 with x hx y hy z hz
  --> x : ℕ;  hx : x ∈ range 5;  y : ℕ;  hy : y ∈ range 5;  z : ℕ;  hz : z ∈ range 5
  --> ⊢ sU a x * (sU b y * (sU c z * GG t ((pr L) ![|↑x|, |↑y|, |↑z|]))) = sU a (((x * 5 + y) * 5 + z) / 25) * sU b (((x * 5 + y) * 5 + z) / 5 % 5) * sU c (((x * 5 + y) * 5 + z) % 5) * GG t ((pr L) (gsite ((x * 5 + y) * 5 + z)))
  rw [mem_range] at hx hy hz
  --> hx : x < 5;  hy : y < 5;  hz : z < 5
  rw [gsite, show ((x * 5 + y) * 5 + z) / 25 = x by omega, show ((x * 5 + y) * 5 + z) / 5 % 5 = y by omega,
    show ((x * 5 + y) * 5 + z) % 5 = z by omega]
  --> ⊢ … = sU a x * sU b y * sU c z * GG t ((pr L) ![↑x, ↑y, ↑z])
  simp [mul_assoc]

theorem cut_ok (h : Facts) (d : isUp ≠ 0 → Decay (tt ·)) {c} (hc : c < sNC) :
    ∀ᶠ L in atTop, 0 ≤ ∑ g ∈ range 125, sCut c g * GG (tt ·) (pr L (gsite g)) := by
  obtain ⟨h5, -, hM, w1, u0, w⟩ := h.2.1
  --> h5 : 5 < sN;  hM : 0 < sM;  w1 : sW sN = 1;  u0 : ∀ x < 5, sU 0 x = ↑(if x = 0 then 1 else 0)
  --> w : ∀ a < sN, 0 ≤ sW a ∧ sAbs a < 1
  have a := (nice h).cut (appr_kerns h) (sLine c ·) (sMs c ·) fun i y hy z hz l hl => by
    --> i : Fin 3;  y : ℕ;  hy : y ∈ range sN;  z : ℕ;  hz : z ∈ range sN;  l : ℝ;  hl : l ∈ Set.Ioc 0 1
    --> ⊢ 1 ≤ ∑ a ∈ range sN, sLine c (↑i) a y z * curve a l + sMs c (↑i) y z * mass l
    have := cov_ok h (h.2.2.1 c hc i i.2 y (mem_range.1 hy) z (mem_range.1 hz)) l hl
      (by rw [sL0]; exact hl.1) (by rw [sL1]; /-> ⊢ l ≤ if 0 = 0 then 1 else if 0 % 4 = 0 then sL1 ((0 - 1) / 4) else sPt 0 -/ exact hl.2)
    --> this : 0 ≤ ∑ a ∈ range (sN + 1), sCo c (↑i) y z a * curve a l
    have p : 0 < sN := by omega
    have e : curve 0 l = 1 := by simp [curve, sum_range_succ, u0]
    have m : curve sN l = mass l := by
      have := hl.1
      --> this : 0 < l
      simp [curve, sU, h5.not_gt, w1, sQ, p.ne, sAbs, mass]; field_simp; /-> ⊢ (1 - l ^ 2) * 2 = (1 - l ^ 2) * (1 + 1) -/ ring
    rw [sum_range_succ, sum_congr rfl fun a ha => by rw [sCo, if_neg (mem_range.1 ha).ne]] at this
    --> this : 0 ≤ ∑ a ∈ range sN, (sLine c (↑i) a y z - ↑(if a = 0 then 1 else 0)) * curve a l + sCo c (↑i) y z sN * curve sN l
    simp [sCo, sub_mul, p, e, m] at this; /-> this : 0 ≤ ∑ x ∈ range sN, sLine c (↑i) x y z * curve x l - 1 + sMs c (↑i) y z * mass l -/ linarith
  --> a : ∀ᶠ (N : ℕ) (L : ℕ) in atTop, 0 ≤ ∑ a ∈ range sN, ∑ b ∈ range sN, ∑ c_1 ∈ range sN, (sLine c (↑0) a b c_1 + sLine c (↑1) b a c_1 + sLine c (↑2) c_1 a b) * ten (fun x => tt ↑x) L 0 (kerns a N) (kerns b N) (kerns c_1 N) + ∑ i, zi (fun x => tt ↑x) L i * ∑ b ∈ range sN, ∑ c_1 ∈ range sN, sMs c (↑i) b c_1 * (curve b 0 * curve c_1 0)
  have b : ∀ᶠ N in atTop, ∀ᶠ L in atTop, isUp * |sRb c| * ten (tt ·) L 0 (kerns 5 N) (kerns 5 N) (kerns 5 N) ≤
      isUp * |sRb c| * (400 * sM ^ 2 * sW 5 ^ 3) := by
    by_cases k : isUp = 0
    --> k : isUp = 0
    · simp [k]
    --> k : ¬isUp = 0
    exact ((nice h).bump (d k) hM rfl (w 5 h5).1).mono fun N k => k.mono fun L k => mul_le_mul_of_nonneg_left k (by positivity)
  obtain ⟨N, a, b⟩ := (a.and b).exists
  --> N : ℕ;  a : ∀ᶠ (L : ℕ) in atTop, …;  b : ∀ᶠ (L : ℕ) in atTop, …
  filter_upwards [a, b] with L a b
  --> L : ℕ
  --> a : 0 ≤ ∑ a ∈ range sN, ∑ b ∈ range sN, ∑ c_1 ∈ range sN, (sLine c (↑0) a b c_1 + sLine c (↑1) b a c_1 + sLine c (↑2) c_1 a b) * ten (fun x => tt ↑x) L 0 (kerns a N) (kerns b N) (kerns c_1 N) + ∑ i, zi (fun x => tt ↑x) L i * ∑ b ∈ range sN, ∑ c_1 ∈ range sN, sMs c (↑i) b c_1 * (curve b 0 * curve c_1 0)
  --> b : ↑isUp * |sRb c| * ten (fun x => tt ↑x) L 0 (kerns 5 N) (kerns 5 N) (kerns 5 N) ≤ ↑isUp * |sRb c| * (400 * ↑sM ^ 2 * sW 5 ^ 3)
  have e (f : ℕ → ℝ) : ∑ x ∈ range sN, (if x < 5 then f x else 0) = ∑ x ∈ range 5, f x := by
    rw [← sum_filter]; congr; ext; simp; /-> ⊢ a✝ < 5 → a✝ < sN -/ omega
  have g0 : gsite 0 = 0 := by decide
  have g1 : ∀ i : Fin 3, gsite (5 ^ (2 - i.1)) = Pi.single i 1 ∧ 5 ^ (2 - i.1) < 125 := by decide
  have c0 (a) (ha : a ∈ range sN) : curve a 0 = sU a 0 := by simp [curve, sQ, (mem_range.1 ha).ne, sum_range_succ]
  have s (x y z) : sLine c 0 x y z + sLine c 1 y x z + sLine c 2 z x y = sTot c x y z := by simp [sLine]
  simp +contextual only [c0, ← sZ.eq_1] at a
  --> a : 0 ≤ … + ∑ x, zi (fun x => tt ↑x) L x * sZ c ↑x
  simp only [Fin.val_zero, Fin.val_one, Fin.val_two, s] at a
  --> a : 0 ≤ ∑ x ∈ range sN, ∑ x_1 ∈ range sN, ∑ x_2 ∈ range sN, sTot c x x_1 x_2 * ten (fun x => tt ↑x) L 0 (kerns x N) (kerns x_1 N) (kerns x_2 N) + …
  simp [sTot, add_mul, sum_add_distrib, ite_and, e, h5] at a
  --> a : 0 ≤ ∑ x ∈ range 5, ∑ x_1 ∈ range 5, ∑ x_2 ∈ range 5, sR c x x_1 x_2 * … + ↑isUp * |sRb c| * ten (fun x => tt ↑x) L 0 (kerns 5 N) (kerns 5 N) (kerns 5 N) + …
  simp +contextual only [ten_kerns, mul_sum, sum_comm (t := range 125), ← mul_assoc (sR _ _ _ _) _ (GG _ _), ← sum_mul, ← sG.eq_1] at a
  --> a : 0 ≤ ∑ x ∈ range 125, sG c x * GG (fun x => tt ↑x) ((pr L) (gsite x)) + … + …
  simp only [sCut, add_mul, sum_add_distrib, sum_mul, mul_assoc (sZ _ _)]
  --> ⊢ 0 ≤ ∑ x ∈ range 125, sG c x * GG (fun x => tt ↑x) ((pr L) (gsite x)) + ∑ x ∈ range 125, (if x = 0 then ↑isUp * |sRb c| * (400 * ↑sM ^ 2 * sW 5 ^ 3) else 0) * GG (fun x => tt ↑x) ((pr L) (gsite x)) + ∑ x ∈ range 125, ∑ x_1 ∈ range 3, sZ c x_1 * (((if x = 0 then (tt x_1 + 1 / tt x_1) / 2 else 0) - ↑(if x = 5 ^ (2 - x_1) then 1 else 0)) * GG (fun x => tt ↑x) ((pr L) (gsite x)))
  rw [sum_comm, sum_range (n := 3)]
  --> ⊢ 0 ≤ … + ∑ i, ∑ x ∈ range 125, sZ c ↑i * (((if x = 0 then (tt ↑i + 1 / tt ↑i) / 2 else 0) - ↑(if x = 5 ^ (2 - ↑i) then 1 else 0)) * …)
  simp [← mul_sum, sub_mul, g0, g1, (nice h).good.G00]
  --> ⊢ 0 ≤ … + … + ∑ x, sZ c ↑x * ((tt ↑x + (tt ↑x)⁻¹) / 2 - GG (fun x => tt ↑x) (Pi.single x 1))
  simp only [zi, mul_comm _ (sZ _ _)] at a
  --> a : 0 ≤ … + ∑ x, sZ c ↑x * ((tt ↑x + (tt ↑x)⁻¹) / 2 - GG (fun x => tt ↑x) (Pi.single x 1))
  linarith

end
end Is

end

section -- Is.State


/-! Limits of correlations on the torus, with a finite set of edges deleted.
The ghost vertex `none` stands for a sum over all sites, divided by the susceptibility. -/
namespace Is
open Finset Filter Topology
open Problem (Site)
noncomputable section
set_option maxHeartbeats 300000

variable {T ι : Type} [Fintype T] [DecidableEq T] {w : (T → F2) → ℝ} {t : Fin 3 → ℝ} {L : ℕ}

lemma Ferro.ex0 (h : Ferro w) (A) : 0 ≤ Ex w A := div_nonneg (h.nonneg _) (h.nonneg _)
lemma Ferro.ex1 (h : Ferro w) (A) : Ex w A ≤ 1 := div_le_one_of_le₀ (h.le _) (h.nonneg _)
lemma Ferro.ex00 (h : Ferro w) : Ex w 0 = 1 := div_self h.pos.ne'

lemma Ferro.switchE (h : Ferro w) (A) (s : Finset ι) (c : ι → ℝ) (B : ι → T → F2)
    (H : ∀ φ, Merge φ → φ A = 0 → 0 ≤ ∑ i ∈ s, if φ (B i) = 0 then c i else 0) :
    0 ≤ ∑ i ∈ s, c i * (Ex w (B i) * Ex w (A + B i)) := by
  simp only [Ex, div_mul_div_comm]
  --> ⊢ 0 ≤ ∑ x ∈ s, c x * (Z w (B x) * Z w (A + B x) / (Z w 0 * Z w 0))
  simp only [mul_div, ← sum_div]
  --> ⊢ 0 ≤ (∑ i ∈ s, c i * (Z w (B i) * Z w (A + B i))) / (Z w 0 * Z w 0)
  exact div_nonneg (h.switch A s c B H) (mul_self_nonneg _)

lemma Ferro.newmanE (h : Ferro w) (a : T) (S : Finset ι) (v : ι → T) {A} (hA : A = dl a + ∑ i ∈ S, dl (v i)) :
    Ex w A ≤ ∑ i ∈ S, Ex w (dl a + dl (v i)) * Ex w (A + (dl a + dl (v i))) := by
  simpa [h.ex00] using h.switchE A (insertNone S) (·.elim (-1) 1) (·.elim 0 fun i => dl a + dl (v i)) fun φ hφ e => by
    --> φ : (T → F2) →+ T → F2;  hφ : Merge φ;  e : φ A = 0
    --> ⊢ 0 ≤ ∑ i ∈ insertNone S, if φ (i.elim 0 fun i => dl a + dl (v i)) = 0 then i.elim (-1) 1 else 0
    choose π hπ using hφ
    --> π : T → T;  hπ : ∀ (v : T), φ (dl v) = dl (π v)
    have : ∃ b ∈ S, π a = π (v b) := by
      by_contra! n
      --> n : ∀ b ∈ S, π a ≠ π (v b)  ⊢ False
      have := congrFun e (π a)
      --> this : φ A (π a) = 0 (π a)
      simp only [hA, map_add, map_sum, hπ, Pi.add_apply, Finset.sum_apply] at this
      --> this : dl (π a) (π a) + ∑ c ∈ S, dl (π (v c)) (π a) = 0 (π a)
      rw [sum_eq_zero fun b hb => by simp [dl, n b hb]] at this
      --> this : dl (π a) (π a) + 0 = 0 (π a)
      simp [dl] at this
    simpa [hπ, cfg_add_eq, dl_inj, Finset.Nonempty] using this

lemma Z_pairs [DecidableEq ι] {θ : ι → ι} (hθ : ∀ i, θ (θ i) = i) {c : ι → ℝ} {B : ι → T → F2} (hB : ∀ i, B (θ i) = B i)
    (hc : ∀ i, -1 ≤ c i ∧ c i ≤ 1) (H : ∀ i, B i = 0 ∨ 0 ≤ c i + c (θ i)) (s : Finset ι) (hs : ∀ i ∈ s, θ i ∈ s) (A) :
    0 ≤ Z (fun σ => ∏ i ∈ s, (1 + c i * ch (B i) σ)) A := by
  induction s using Finset.strongInduction generalizing A with | H s ih =>
  --> ih : ∀ t ⊂ s, (∀ i ∈ t, θ i ∈ t) → ∀ (A : T → F2), 0 ≤ Z (fun σ => ∏ i ∈ t, (1 + c i * ch (B i) σ)) A
  obtain rfl | ⟨i, hi⟩ := s.eq_empty_or_nonempty
  --> ih : ∀ t ⊂ ∅, (∀ i ∈ t, θ i ∈ t) → ∀ (A : T → F2), 0 ≤ Z (fun σ => ∏ i ∈ t, (1 + c i * ch (B i) σ)) A
  --> hs : ∀ i ∈ ∅, θ i ∈ ∅  ⊢ 0 ≤ Z (fun σ => ∏ i ∈ ∅, (1 + c i * ch (B i) σ)) A
  · exact Ferro.one.nonneg _
  --> i : ι;  hi : i ∈ s
  have k := ih ((s.erase i).erase (θ i)) ((erase_subset _ _).trans_ssubset (erase_ssubset hi)) (by clear ih; /-> ⊢ ∀ i_1 ∈ (s.erase i).erase (θ i), θ i_1 ∈ (s.erase i).erase (θ i) -/ grind)
  --> k : ∀ (A : T → F2), 0 ≤ Z (fun σ => ∏ i ∈ (s.erase i).erase (θ i), (1 + c i * ch (B i) σ)) A
  have p (i) : 0 ≤ 1 + c i := by linarith [hc i]
  simp only [← mul_prod_erase _ _ hi, Z_mul]
  --> ⊢ 0 ≤ Z (fun σ => ∏ i ∈ s.erase i, (1 + c i * ch (B i) σ)) A + c i * Z (fun σ => ∏ i ∈ s.erase i, (1 + c i * ch (B i) σ)) (A + B i)
  by_cases e : θ i = i
  --> e : θ i = i
  · rw [e, erase_idem] at k
    --> k : ∀ (A : T → F2), 0 ≤ Z (fun σ => ∏ i ∈ s.erase i, (1 + c i * ch (B i) σ)) A
    rcases H i with m | m
    --> m : B i = 0
    · rw [m, add_zero]; /-> ⊢ 0 ≤ … + c i * Z … A -/ linarith [mul_nonneg (p i) (k A)]
    --> m : 0 ≤ c i + c (θ i)
    · rw [e] at m; /-> m : 0 ≤ c i + c i -/ linarith [k A, mul_nonneg m (k (A + B i))]
  --> e : ¬θ i = i
  simp only [← mul_prod_erase _ _ (mem_erase.2 ⟨e, hs i hi⟩), Z_mul, hB, cfg_cancel]
  --> ⊢ 0 ≤ Z (fun σ => ∏ i ∈ (s.erase i).erase (θ i), (1 + c i * ch (B i) σ)) A + c (θ i) * Z (fun σ => ∏ i ∈ (s.erase i).erase (θ i), (1 + c i * ch (B i) σ)) (A + B i) + c i * (Z (fun σ => ∏ i ∈ (s.erase i).erase (θ i), (1 + c i * ch (B i) σ)) (A + B i) + c (θ i) * Z (fun σ => ∏ i ∈ (s.erase i).erase (θ i), (1 + c i * ch (B i) σ)) A)
  rcases H i with m | m
  --> m : B i = 0
  · rw [m, add_zero]; /-> ⊢ 0 ≤ … + … + c i * (Z (fun σ => ∏ i ∈ (s.erase i).erase (θ i), (1 + c i * ch (B i) σ)) A + c (θ i) * Z (fun σ => ∏ i ∈ (s.erase i).erase (θ i), (1 + c i * ch (B i) σ)) A) -/ linarith [mul_nonneg (p (θ i)) (mul_nonneg (p i) (k A))]
  --> m : 0 ≤ c i + c (θ i)
  · linarith [mul_nonneg m (k (A + B i)), mul_nonneg (by nlinarith [hc i, hc (θ i)] : 0 ≤ 1 + c i * c (θ i)) (k A)]

abbrev Vx := Option Site
abbrev Ch := Vx →₀ F2
abbrev Edge := Site × Fin 3
def sv (v : Vx) : Ch := .single v 1
lemma sv_apply (u v : Vx) : sv u v = if u = v then 1 else 0 := Finsupp.single_apply
@[simp] lemma ch_self (A : Ch) : A + A = 0 := by ext; /-> a✝ : Vx  ⊢ (A + A) a✝ = 0 a✝ -/ simp
def push (π : Vx → T) : Ch →ₗ[F2] T → F2 := Finsupp.linearCombination F2 fun v => dl (π v)
@[simp] lemma push_sv (π : Vx → T) (v) : push π (sv v) = dl (π v) := by simp [push, sv]
lemma push_eq (π : Vx → T) (A) : push π A = ∑ v ∈ A.support, dl (π v) :=
  sum_congr rfl fun v hv => by simp [(f2 _).resolve_left (Finsupp.mem_support_iff.1 hv)]
@[simp] def gp (y : TS L) : Vx → TS L
  | none => y
  | some x => pr L x
def pe (L : ℕ) (e : Edge) : TS L × Fin 3 := (pr L e.1, e.2)
def cw (t : Fin 3 → ℝ) (L : ℕ) (D : Finset Edge) := wt t (D.image (pe L))ᶜ
def ebd (e : Edge) : Ch := sv (some e.1) + sv (some (e.1 + Pi.single e.2 1))
def emov {R : Type} [CommRing R] [DecidableEq R] (e : Fin 3 → Bool) (a : Fin 3 → R) (p : (Fin 3 → R) × Fin 3) :=
  (mov e a (if e p.2 then p.1 + Pi.single p.2 1 else p.1), p.2)
def cmov (e : Fin 3 → Bool) (a : Site) : Ch →ₗ[F2] Ch := Finsupp.lmapDomain F2 F2 (Option.map (mov e a))
@[simp] lemma cmov_sv (e a v) : cmov e a (sv v) = sv (v.map (mov e a)) := by simp [cmov, sv]

lemma bd_emov (e a) (p : TS L × Fin 3) (σ) : ch (bd (emov e a p)) σ = ch (bd p) (σ ∘ mov e a) := by
  have : (emov e a p).1 + Pi.single (emov e a p).2 1 = mov e a (if e p.2 then p.1 else p.1 + Pi.single p.2 1) := by
    ext j; /-> j : Fin 3  ⊢ ((emov e a p).1 + Pi.single (emov e a p).2 1) j = (mov e a) … j -/ by_cases k : j = p.2 <;> cases h : e p.2 <;> simp [emov, mov_apply, k, h] <;> ring
  rw [bd, this, emov]; /-> ⊢ ch (dl ((mov e a) (if e p.2 = true then p.1 + Pi.single p.2 1 else p.1), p.2).1 + dl ((mov e a) (if e p.2 = true then p.1 else p.1 + Pi.single p.2 1))) σ = ch (bd p) (σ ∘ ⇑(mov e a)) -/ split_ifs <;> simp [bd, ch_add, mul_comm]

structure State (t : Fin 3 → ℝ) where
  good : Good t
  h : ℕ → ℝ
  m : ℝ
  h0 : ∀ L, 0 ≤ h L
  lim : Tendsto h atTop (𝓝 0)
  eq : ∀ L, h L * chi t L = m

abbrev UU : Filter ℕ := hyperfilter ℕ
lemma uu_le : UU ≤ atTop := Nat.hyperfilter_le_atTop
lemma lim_bdd {f : ℕ → ℝ} {a b} (h : ∀ L, f L ∈ Set.Icc a b) : Tendsto f UU (𝓝 (limUnder UU f)) :=
  tendsto_nhds_limUnder ((isCompact_Icc.ultrafilter_le_nhds' ((hyperfilter ℕ).map f) (mem_map.2 (univ_mem' h))).imp fun _ h => h.2)

variable (S : State t) {D E : Finset Edge} {A : Ch}
lemma Good.cw (h : Good t) : Ferro (cw t L D) := h.ferro _
lemma cw_empty : cw t L ∅ = wt t univ := by simp [cw]
lemma Good.sub (h : Good t) (k : D ⊆ E) (A) : Ex (Is.cw t L E) A ≤ Ex (Is.cw t L D) A := by
  have := (h.cw (D := E)).mono ((D.image (pe L))ᶜ \ (E.image (pe L))ᶜ) (fun e => (h e.2).1) bd A
  --> this : Ex (Is.cw t L E) A ≤ Ex (fun σ => (∏ i ∈ (image (pe L) D)ᶜ \ (image (pe L) E)ᶜ, (1 + t i.2 * ch (bd i) σ)) * Is.cw t L E σ) A
  simp only [Is.cw, wt, prod_sdiff (compl_subset_compl.2 (image_subset_image k))] at this
  --> this : Ex (wt t (image (pe L) E)ᶜ) A ≤ Ex (fun σ => ∏ i ∈ (image (pe L) D)ᶜ, (1 + t i.2 * ch (bd i) σ)) A
  exact this

def Wl (t : Fin 3 → ℝ) (D : Finset Edge) (L : ℕ) : ℝ := Z (cw t L D) 0 / Z (cw t L ∅) 0
def WW (t : Fin 3 → ℝ) (D : Finset Edge) : ℝ := limUnder UU (Wl t D)
lemma Good.Wl (h : Good t) (D L) : Wl t D L ∈ Set.Icc (1 / 2 ^ #D) 1 := by
  have (s : Finset (TS L × Fin 3)) : Z (Is.cw t L ∅) 0 ∈ Set.Icc (Z (wt t sᶜ) 0) (Z (wt t sᶜ) 0 * 2 ^ #s) := by
    induction s using Finset.induction with
    --> ⊢ Z (Is.cw t L ∅) 0 ∈ Set.Icc (Z (wt t ∅ᶜ) 0) (Z (wt t ∅ᶜ) 0 * 2 ^ #∅)
    | empty => simp [Is.cw]
    | insert e s n ih =>
      --> e : TS L × Fin 3;  n : e ∉ s
      --> ih : Z (Is.cw t L ∅) 0 ∈ Set.Icc (Z (wt t sᶜ) 0) (Z (wt t sᶜ) 0 * 2 ^ #s)
      --> ⊢ Z (Is.cw t L ∅) 0 ∈ Set.Icc (Z (wt t (insert e s)ᶜ) 0) (Z (wt t (insert e s)ᶜ) 0 * 2 ^ #(insert e s))
      rw [show wt t sᶜ = fun σ => (1 + t e.2 * ch (bd e) σ) * wt t (insert e s)ᶜ σ by
        ext; rw [wt, wt, compl_insert, ← mul_prod_erase _ _ (mem_compl.2 n)], Z_mul] at ih
      --> ih : Z (Is.cw t L ∅) 0 ∈ Set.Icc (Z (wt t (insert e s)ᶜ) 0 + t e.2 * Z (wt t (insert e s)ᶜ) (0 + bd e)) ((Z (wt t (insert e s)ᶜ) 0 + t e.2 * Z (wt t (insert e s)ᶜ) (0 + bd e)) * 2 ^ #s)
      have f := h.ferro (insert e s)ᶜ
      --> f : Ferro (wt t (insert e s)ᶜ)
      refine ⟨(le_add_of_nonneg_right (mul_nonneg (h _).1 (f.nonneg _))).trans ih.1, ?_⟩
      --> ⊢ Z (Is.cw t L ∅) 0 ≤ Z (wt t (insert e s)ᶜ) 0 * 2 ^ #(insert e s)
      grw [ih.2, mul_le_of_le_one_left (f.nonneg _) (h _).2.le, f.le (0 + _), card_insert_of_notMem n]
      --> ⊢ (Z (wt t (insert e s)ᶜ) 0 + Z (wt t (insert e s)ᶜ) 0) * 2 ^ #s ≤ Z (wt t (insert e s)ᶜ) 0 * 2 ^ (#s + 1)
      apply le_of_eq; /-> ⊢ (Z (wt t (insert e s)ᶜ) 0 + Z (wt t (insert e s)ᶜ) 0) * 2 ^ #s = Z (wt t (insert e s)ᶜ) 0 * 2 ^ (#s + 1) -/ ring
  obtain ⟨a, b⟩ := this (D.image (pe L))
  --> a : Z (wt t (image (pe L) D)ᶜ) 0 ≤ Z (Is.cw t L ∅) 0
  --> b : Z (Is.cw t L ∅) 0 ≤ Z (wt t (image (pe L) D)ᶜ) 0 * 2 ^ #(image (pe L) D)
  refine ⟨(div_le_div_iff₀ (by positivity) h.cw.pos).2 ?_, div_le_one_of_le₀ a (h.cw.nonneg _)⟩
  --> ⊢ 1 * Z (Is.cw t L ∅) 0 ≤ Z (Is.cw t L D) 0 * 2 ^ #D
  rw [one_mul]
  --> ⊢ Z (Is.cw t L ∅) 0 ≤ Z (Is.cw t L D) 0 * 2 ^ #D
  exact b.trans (mul_le_mul_of_nonneg_left (pow_le_pow_right₀ one_le_two card_image_le) (h.cw.nonneg _))
lemma Good.limW (h : Good t) (D) : Tendsto (Is.Wl t D) UU (𝓝 (WW t D)) := lim_bdd (h.Wl D)
lemma Good.W0 (h : Good t) (D) : 0 < WW t D := (ge_of_tendsto' (h.limW D) fun L => (h.Wl D L).1).trans_lt' (by positivity)

lemma sum_chi (a : TS L) : ∑ y, Ex (cw t L ∅) (dl y + dl a) = chi t L := by
  simp only [cw_empty, Ex_pair]; /-> ⊢ ∑ x, GG t (a - x) = chi t L -/ exact (Equiv.subLeft a).sum_comp _

lemma Z_mov (e a D) (y : TS L) (A) : Z (cw t L (D.image (emov e a))) (push (gp (mov e (pr L a) y)) (cmov e a A)) =
    Z (cw t L D) (push (gp y) A) := by
  refine Fintype.sum_equiv ((mov e (pr L a)).symm.arrowCongr (.refl _)) _ _ fun σ => congrArg₂ _ ?_ ?_
  --> σ : (Fin 3 → ZMod (L + 1)) → F2
  --> ⊢ cw t L (image (emov e a) D) σ = cw t L D (((Equiv.symm (mov e ((pr L) a))).arrowCongr (Equiv.refl F2)) σ)
  · have i : (emov e (pr L a)).Injective := by
      rintro ⟨x, i⟩ ⟨y, j⟩ k
      --> x : Fin 3 → ZMod (L + 1);  i : Fin 3;  y : Fin 3 → ZMod (L + 1);  j : Fin 3
      --> k : emov e ((pr L) a) (x, i) = emov e ((pr L) a) (y, j)  ⊢ (x, i) = (y, j)
      obtain rfl : i = j := congrArg Prod.snd k
      --> ⊢ (x, i) = (y, i)
      cases m : e i <;> simpa [emov, m] using k
    have k (p) : pe L (emov e a p) = emov e (pr L a) (pe L p) := by cases m : e p.2 <;> simp [pe, emov, pr_mov, m]
    exact (prod_bijective _ i.bijective_of_finite (by simp only [mem_compl, mem_image, exists_exists_and_eq_and, k, i.eq_iff, implies_true]) fun p _ => by rw [bd_emov]; rfl).symm
  --> σ : (Fin 3 → ZMod (L + 1)) → F2
  --> ⊢ ch … σ = ch ((push (gp y)) A) (((Equiv.symm (mov e ((pr L) a))).arrowCongr (Equiv.refl F2)) σ)
  induction A using Finsupp.induction_linear with
  --> ⊢ ch ((push (gp ((mov e ((pr L) a)) y))) ((cmov e a) 0)) σ = ch ((push (gp y)) 0) …
  | zero => simp
  --> A B : Vx →₀ F2
  --> a : ch ((push (gp ((mov e ((pr L) a✝)) y))) ((cmov e a✝) A)) σ = ch ((push (gp y)) A) (((Equiv.symm (mov e ((pr L) a✝))).arrowCongr (Equiv.refl F2)) σ)
  --> b : ch ((push (gp ((mov e ((pr L) a✝)) y))) ((cmov e a✝) B)) σ = ch ((push (gp y)) B) (((Equiv.symm (mov e ((pr L) a✝))).arrowCongr (Equiv.refl F2)) σ)
  --> ⊢ ch ((push (gp ((mov e ((pr L) a✝)) y))) ((cmov e a✝) (A + B))) σ = ch ((push (gp y)) (A + B)) (((Equiv.symm (mov e ((pr L) a✝))).arrowCongr (Equiv.refl F2)) σ)
  | add A B a b => simp only [map_add, ch_add, a, b]
  --> v : Vx;  c : F2
  --> ⊢ ch ((push (gp ((mov e ((pr L) a)) y))) ((cmov e a) fun₀ | v => c)) σ = ch ((push (gp y)) fun₀ | v => c) …
  | single v c => rcases f2 c with rfl | rfl <;> cases v <;> simp [← sv.eq_1, pr_mov]

lemma W_mov (e a) (D : Finset Edge) : WW t (D.image (emov e a)) = WW t D :=
  congrArg (limUnder UU) (funext fun L => congrArg (· / Z (cw t L ∅) 0) (by simpa using Z_mov (t := t) e a D (0 : TS L) 0))

theorem Good.mms (h : Good t) (i : Fin 3) (k : ZMod (L + 1)) {r : ℕ} (hr : r ≤ 1) {e c} (he : e = fun j => decide (j = i))
    (hc : c = (Pi.single i (2 * k + r) : TS L)) (s : Finset (TS L × Fin 3)) (hs : ∀ p ∈ s, emov e c p ∈ s) {a b : TS L}
    (ha : 2 * (k - a i).val + r ≤ L + 1) (hb : 2 * (k - b i).val + r ≤ L + 1) :
    Z (wt t s) (dl a + dl (mov e c b)) ≤ Z (wt t s) (dl a + dl b) := by
  let d (x : TS L) := (k - x i).val
  let H (x : TS L) := 2 * d x + r ≤ L + 1
  have d0 (x) : d x < L + 1 := ZMod.val_lt _
  have z {n : ℕ} (a : (n : ZMod (L + 1)) = 0) (b : n < 2 * (L + 1)) : n = 0 ∨ n = L + 1 :=
    or_iff_not_imp_left.2 fun k => Nat.eq_of_dvd_of_lt_two_mul k ((ZMod.natCast_eq_zero_iff _ _).1 a) b
  have d1 (x) := @z (d x + d (mov e c x) + r) (by simp [d, mov_apply, he, hc]; ring) (by linarith [d0 x, d0 (mov e c x)])
  --> d1 : ∀ (x : TS L), d x + d ((mov e c) x) + r = 0 ∨ d x + d ((mov e c) x) + r = L + 1
  have inv (x) : mov e c (mov e c x) = x := by ext j; /-> j : Fin 3  ⊢ (mov e c) ((mov e c) x) j = x j -/ by_cases m : j = i <;> simp [mov_apply, he, hc, m]
  have ex {x y} (p : d (mov e c x) = d y) (q : ∀ j ≠ i, x j = y j) : mov e c x = y := by
    ext j; by_cases m : j = i
    --> j : Fin 3;  m : j = i  ⊢ (mov e c) x j = y j
    · exact m ▸ sub_right_injective (ZMod.val_injective _ p)
    --> j : Fin 3;  m : ¬j = i  ⊢ (mov e c) x j = y j
    · simp [mov_apply, he, hc, m, q]
  let f (x) := if H x then x else mov e c x
  have f0 {x} (p : H x) : f x = x := if_pos p
  have f1 (x) : f (mov e c x) = f x := by
    have := d1 x
    --> this : d x + d ((mov e c) x) + r = 0 ∨ d x + d ((mov e c) x) + r = L + 1
    simp only [f, H, inv]; /-> ⊢ (if 2 * d ((mov e c) x) + r ≤ L + 1 then (mov e c) x else x) = if 2 * d x + r ≤ L + 1 then x else (mov e c) x -/ split_ifs <;> first | rfl | omega | exact ex (by omega) fun _ _ => rfl
  have ed (x j) : f (x + Pi.single j 1) = f x ∨ H x ∧ H (x + Pi.single j 1) ∨ H (mov e c x) ∧ H (mov e c (x + Pi.single j 1)) := by
    have := d1 x; have := d1 (x + Pi.single j 1); have := d0 (x + Pi.single j 1)
    --> this✝¹ : d x + d ((mov e c) x) + r = 0 ∨ d x + d ((mov e c) x) + r = L + 1
    --> this✝ : d (x + Pi.single j 1) + d ((mov e c) (x + Pi.single j 1)) + r = 0 ∨ d (x + Pi.single j 1) + d ((mov e c) (x + Pi.single j 1)) + r = L + 1
    --> this : d (x + Pi.single j 1) < L + 1
    have := d0 (mov e c x); have := d0 (mov e c (x + Pi.single j 1))
    --> this✝ : d ((mov e c) x) < L + 1;  this : d ((mov e c) (x + Pi.single j 1)) < L + 1
    by_cases m : i = j
    --> m : i = j
    · have : d x = (d (x + Pi.single j 1) + 1) % (L + 1) := by rw [← ZMod.val_natCast]; /-> ⊢ d x = (↑(d (x + Pi.single j 1) + 1)).val -/ simp [d, m, sub_add_eq_sub_sub]
      by_cases n : d (mov e c x) = d (x + Pi.single j 1)
      --> n : d ((mov e c) x) = d (x + Pi.single j 1)
      · exact .inl (by rw [← ex n (by simp +contextual [m]), f1])
      --> n : ¬d ((mov e c) x) = d (x + Pi.single j 1)
      rw [Nat.mod_eq, Nat.mod_eq_of_lt (by omega)] at this
      --> this : d x = if 0 < L + 1 ∧ L + 1 ≤ d (x + Pi.single j 1) + 1 then d (x + Pi.single j 1) + 1 - (L + 1) else d (x + Pi.single j 1) + 1
      simp only [H]; right; /-> ⊢ 2 * d x + r ≤ L + 1 ∧ 2 * d (x + Pi.single j 1) + r ≤ L + 1 ∨ 2 * d ((mov e c) x) + r ≤ L + 1 ∧ 2 * d ((mov e c) (x + Pi.single j 1)) + r ≤ L + 1 -/ split_ifs at this <;> omega
    --> m : ¬i = j
    · have : d (x + Pi.single j 1) = d x := by simp [d, m]
      simp only [H]; /-> ⊢ f (x + Pi.single j 1) = f x ∨ 2 * d x + r ≤ L + 1 ∧ 2 * d (x + Pi.single j 1) + r ≤ L + 1 ∨ 2 * d ((mov e c) x) + r ≤ L + 1 ∧ 2 * d ((mov e c) (x + Pi.single j 1)) + r ≤ L + 1 -/ omega
  rw [← sub_nonneg, Z, Z, ← sum_sub_distrib]
  --> ⊢ 0 ≤ ∑ x, (wt t s x * ch (dl a + dl b) x - wt t s x * ch (dl a + dl ((mov e c) b)) x)
  have av (F : (TS L → F2) → ℝ) (p : ∀ η : TS L → F2, (∀ x, H x → η x = 0) → 0 ≤ ∑ τ : TS L → F2, F (η + τ ∘ f)) : 0 ≤ ∑ σ, F σ := by
    have := sum_nonneg (s := univ) fun (σ : TS L → F2) _ => (p (σ + σ ∘ f) fun x m => by simp [f0 m]).trans_eq
      (Fintype.sum_equiv (.addLeft σ) _ (fun τ => F (σ + τ ∘ f)) fun _ => congrArg F (add_assoc _ _ _))
    --> this : 0 ≤ ∑ i, ∑ x, F (i + x ∘ f)
    rw [sum_comm, sum_congr rfl fun τ _ => show ∑ σ, F (σ + τ ∘ f) = _ from Equiv.sum_comp (.addRight (τ ∘ f)) F] at this
    --> this : 0 ≤ ∑ τ, ∑ i, F i
    simpa using this
  refine av _ fun η hη => ?_
  --> η : TS L → F2;  hη : ∀ (x : TS L), H x → η x = 0
  --> ⊢ 0 ≤ ∑ τ, (wt t s (η + τ ∘ f) * ch (dl a + dl b) (η + τ ∘ f) - wt t s (η + τ ∘ f) * ch (dl a + dl ((mov e c) b)) (η + τ ∘ f))
  have q (p : TS L × Fin 3) (τ) : ch (dl (f p.1) + dl (f (p.1 + Pi.single p.2 1))) τ = ch (bd p) (τ ∘ f) := by simp [bd, ch_add]
  have u (x : F2) : -1 ≤ sg x ∧ sg x ≤ 1 := by rcases sg_cases x with m | m <;> simp [m]
  refine (mul_nonneg (sub_nonneg.2 (u (η (mov e c b))).2) (Z_pairs (c := fun p => t p.2 * ch (bd p) η)
    (B := fun p => dl (f p.1) + dl (f (p.1 + Pi.single p.2 1))) ?_ ?_ ?_ ?_ s hs (dl a + dl b))).trans_eq ?_
  --> ⊢ ∀ (i : TS L × Fin 3), emov e c (emov e c i) = i
  · rintro ⟨x, l⟩
    --> x : TS L;  l : Fin 3  ⊢ emov e c (emov e c (x, l)) = (x, l)
    refine Prod.ext (funext fun j => ?_) rfl
    --> j : Fin 3  ⊢ (emov e c (emov e c (x, l))).1 j = (x, l).1 j
    by_cases m : j = i <;> by_cases n : l = i <;> simp [emov, mov_apply, he, hc, m, n]; /-> m : j = i;  n : l = i  ⊢ 2 * k + ↑r - (2 * k + ↑r - (x i + 1) + 1) = x i -/ ring
  --> ⊢ ∀ (i : TS L × Fin 3), dl (f (emov e c i).1) + dl (f ((emov e c i).1 + Pi.single (emov e c i).2 1)) = dl (f i.1) + dl (f (i.1 + Pi.single i.2 1))
  · intro p; ext v
    --> p : TS L × Fin 3;  v : TS L
    --> ⊢ (dl (f (emov e c p).1) + dl (f ((emov e c p).1 + Pi.single (emov e c p).2 1))) v = (dl (f p.1) + dl (f (p.1 + Pi.single p.2 1))) v
    have := (q (emov e c p) (dl v)).trans ((bd_emov ..).trans ((congrArg _ (funext fun x => congrArg (dl v) (f1 x))).trans (q p (dl v)).symm))
    --> this : ch (dl (f (emov e c p).1) + dl (f ((emov e c p).1 + Pi.single (emov e c p).2 1))) (dl v) = ch (dl (f p.1) + dl (f (p.1 + Pi.single p.2 1))) (dl v)
    rw [ch_comm, ch_dl, ch_comm, ch_dl] at this
    --> this : sg (… v) = sg (… v)
    generalize (dl _ + dl _ : TS L → F2) v = x at this ⊢
    --> x : F2;  this : sg x = sg ((dl (f p.1) + dl (f (p.1 + Pi.single p.2 1))) v)
    --> ⊢ x = (dl (f p.1) + dl (f (p.1 + Pi.single p.2 1))) v
    generalize (dl _ + dl _ : TS L → F2) v = y at this ⊢
    --> y : F2;  this : sg x = sg y  ⊢ x = y
    rcases f2 x with rfl | rfl <;> rcases f2 y with rfl | rfl <;> first | rfl | norm_num at this
  --> ⊢ ∀ (i : TS L × Fin 3), -1 ≤ t i.2 * ch (bd i) η ∧ t i.2 * ch (bd i) η ≤ 1
  · intro p; /-> p : TS L × Fin 3  ⊢ -1 ≤ t p.2 * ch (bd p) η ∧ t p.2 * ch (bd p) η ≤ 1 -/ rcases ch_cases (bd p) η with m | m <;> rw [m] <;> constructor <;> linarith [h p.2]
  --> ⊢ ∀ (i : TS L × Fin 3), dl (f i.1) + dl (f (i.1 + Pi.single i.2 1)) = 0 ∨ 0 ≤ t i.2 * ch (bd i) η + t (emov e c i).2 * ch (bd (emov e c i)) η
  · refine fun p => (ed p.1 p.2).imp (by simp +contextual) fun m => ?_
    --> p : TS L × Fin 3
    --> m : H p.1 ∧ H (p.1 + Pi.single p.2 1) ∨ H ((mov e c) p.1) ∧ H ((mov e c) (p.1 + Pi.single p.2 1))
    --> ⊢ 0 ≤ t p.2 * ch (bd p) η + t (emov e c p).2 * ch (bd (emov e c p)) η
    rw [bd_emov, emov, ← mul_add]
    --> ⊢ 0 ≤ t p.2 * (ch (bd p) η + ch (bd p) (η ∘ ⇑(mov e c)))
    refine mul_nonneg (h _).1 ?_
    --> ⊢ 0 ≤ ch (bd p) η + ch (bd p) (η ∘ ⇑(mov e c))
    rcases m with m | m <;> simp only [bd, ch_add, ch_dl, Function.comp, hη _ m.1, hη _ m.2, ← sg_add, add_zero, sg_zero] <;>
      grw [← (u _).1] <;> simp
  --> ⊢ (1 - sg (η ((mov e c) b))) * Z (fun σ => ∏ i ∈ s, (1 + t i.2 * ch (bd i) η * ch (dl (f i.1) + dl (f (i.1 + Pi.single i.2 1))) σ)) (dl a + dl b) = …
  simp only [Z, q, mul_sum, wt, ch_add', mul_assoc]
  --> ⊢ ∑ i, (1 - sg (η ((mov e c) b))) * ((∏ x ∈ s, (1 + t x.2 * (ch (bd x) η * ch (bd x) (i ∘ f)))) * ch (dl a + dl b) i) = ∑ x, ((∏ x_1 ∈ s, (1 + t x_1.2 * (ch (bd x_1) η * ch (bd x_1) (x ∘ f)))) * (ch (dl a + dl b) η * ch (dl a + dl b) (x ∘ f)) - (∏ x_1 ∈ s, (1 + t x_1.2 * (ch (bd x_1) η * ch (bd x_1) (x ∘ f)))) * (ch (dl a + dl ((mov e c) b)) η * ch (dl a + dl ((mov e c) b)) (x ∘ f)))
  congr! 1; simp [ch_add, f1, f0 ha, f0 hb, hη _ ha, hη _ hb]; /-> a✝ : x✝ ∈ univ  ⊢ (1 - sg (η ((mov e c) b))) * ((∏ x ∈ s, (1 + t x.2 * (ch (bd x) η * ch (bd x) (x✝ ∘ f)))) * (sg (x✝ a) * sg (x✝ b))) = (∏ x ∈ s, (1 + t x.2 * (ch (bd x) η * ch (bd x) (x✝ ∘ f)))) * (sg (x✝ a) * sg (x✝ b)) - (∏ x ∈ s, (1 + t x.2 * (ch (bd x) η * ch (bd x) (x✝ ∘ f)))) * (sg (η ((mov e c) b)) * (sg (x✝ a) * sg (x✝ b))) -/ ring

namespace State
def p (L : ℕ) (d : F2) : ℝ := if d = 0 then (Fintype.card (TS L) : ℝ)⁻¹ else S.h L
def xl (D : Finset Edge) (A : Ch) (L : ℕ) : ℝ := S.p L (A none) * ∑ y, Ex (cw t L D) (push (gp y) A)
def x (D : Finset Edge) (A : Ch) : ℝ := limUnder UU (S.xl D A)
def X (D : Finset Edge) (A : Ch) : ℝ := S.x D A * WW t D

lemma p0 (L d) : 0 ≤ S.p L d := ite_nonneg (by positivity) (S.h0 L)
lemma xl_even (h : A none = 0) (y) : S.xl D A L = Ex (cw t L D) (push (gp y) A) := by
  have (z : TS L) : push (gp z) A = push (gp y) A := by
    rw [push_eq, push_eq]; congr! 2 with v hv; /-> v : Vx;  hv : v ∈ A.support  ⊢ gp z v = gp y v -/ cases v <;> simp_all
  simp only [xl, p, if_pos h, this, sum_const, card_univ, nsmul_eq_mul]
  --> ⊢ (↑(Fintype.card (TS L)))⁻¹ * (↑(Fintype.card (TS L)) * Ex (cw t L D) ((push (gp y)) A)) = Ex (cw t L D) ((push (gp y)) A)
  exact inv_mul_cancel_left₀ (by positivity) _
lemma xl0 (D A L) : 0 ≤ S.xl D A L := mul_nonneg (S.p0 ..) (sum_nonneg fun _ _ => S.good.cw.ex0 _)
lemma xl_mono (h : D ⊆ E) (A L) : S.xl E A L ≤ S.xl D A L :=
  mul_le_mul_of_nonneg_left (sum_le_sum fun _ _ => S.good.sub h _) (S.p0 ..)

lemma limx (D A) : Tendsto (S.xl D A) UU (𝓝 (S.x D A)) := by
  by_cases h : A none = 0
  --> h : A none = 0
  · exact lim_bdd fun L => ⟨S.xl0 .., (S.xl_even h 0).trans_le (S.good.cw.ex1 _)⟩
  --> h : ¬A none = 0
  refine lim_bdd (b := ∑ v ∈ A.support.erase none, S.m) fun L => ⟨S.xl0 .., (S.xl_mono D.empty_subset ..).trans ?_⟩
  --> L : ℕ  ⊢ S.xl ∅ A L ≤ ∑ v ∈ A.support.erase none, S.m
  have f : Ferro (cw t L ∅) := S.good.cw
  have _ := S.h0 L
  --> x✝ : 0 ≤ S.h L
  grw [xl, p, if_neg h, sum_le_sum fun y _ => (f.newmanE _ _ (gp y) ((push_eq ..).trans
    (add_sum_erase _ _ (Finsupp.mem_support_iff.2 h)).symm)).trans
    (sum_le_sum fun _ _ => mul_le_of_le_one_right (f.ex0 _) (f.ex1 _)), sum_comm, mul_sum]
  --> ⊢ ∑ i ∈ A.support.erase none, S.h L * ∑ x, Ex (cw t L ∅) (dl (gp x none) + dl (gp x i)) ≤ ∑ v ∈ A.support.erase none, S.m
  gcongr with v hv
  --> v : Vx;  hv : v ∈ A.support.erase none
  --> ⊢ S.h L * ∑ x, Ex (cw t L ∅) (dl (gp x none) + dl (gp x v)) ≤ S.m
  cases v <;> simp [sum_chi, S.eq] at hv ⊢

lemma x0 (D A) : 0 ≤ S.x D A := ge_of_tendsto' (S.limx D A) (S.xl0 D A)
lemma X0 (D A) : 0 ≤ S.X D A := mul_nonneg (S.x0 ..) (S.good.W0 D).le
@[simp] lemma x_zero (D) : S.x D 0 = 1 :=
  tendsto_nhds_unique (S.limx ..) (tendsto_const_nhds.congr fun L => by rw [S.xl_even rfl 0, map_zero, S.good.cw.ex00])
lemma mono (h : D ⊆ E) (A) : S.x E A ≤ S.x D A := le_of_tendsto_of_tendsto' (S.limx ..) (S.limx ..) (S.xl_mono h A)
lemma x1 (h : A none = 0) : S.x D A ≤ 1 := le_of_tendsto' (S.limx ..) fun L => (S.xl_even h 0).trans_le (S.good.cw.ex1 _)
lemma ghost (a) : S.x ∅ (sv none + sv (some a)) = S.m :=
  tendsto_nhds_unique (S.limx ..) (tendsto_const_nhds.congr fun L => by simp [xl, p, sv_apply, sum_chi, S.eq])
lemma limG (a b : Site) : Tendsto (fun L => GG t (pr L fun i => |(b - a) i|)) UU (𝓝 (S.x ∅ (sv a + sv b))) :=
  (S.limx ..).congr fun L => by rw [S.xl_even (by simp [sv_apply]) 0, ← GG_abs]; /-> ⊢ Ex (cw t L ∅) ((push (gp 0)) (sv (some a) + sv (some b))) = GG t ((pr L) (b - a)) -/ simp [cw_empty, Ex_pair]

lemma limX (D A) : Tendsto (fun L => S.p L (A none) * (∑ y, Z (cw t L D) (push (gp y) A)) / Z (cw t L ∅) 0) UU (𝓝 (S.X D A)) :=
  ((S.limx ..).mul (S.good.limW D)).congr fun L => by
    --> ⊢ S.xl D A L * Wl t D L = (S.p L (A none) * ∑ y, Z (cw t L D) ((push (gp y)) A)) / Z (cw t L ∅) 0
    have := (S.good.cw (L := L) (D := D)).pos
    --> this : 0 < Z (cw t L D) 0
    simp only [xl, Wl, Ex, ← sum_div]; /-> ⊢ S.p L (A none) * ((∑ i, Z (cw t L D) ((push (gp i)) A)) / Z (cw t L D) 0) * (Z (cw t L D) 0 / Z (cw t L ∅) 0) = … -/ field_simp

theorem edge {e} (h : e ∉ D) (A) : S.X D A = S.X (insert e D) A + t e.2 * S.X (insert e D) (A + ebd e) := by
  refine tendsto_nhds_unique_of_eventuallyEq (S.limX ..) ((S.limX ..).add ((S.limX ..).const_mul _)) (uu_le ?_)
  --> ⊢ {x | (fun x => (fun L => (S.p L (A none) * ∑ y, Z (cw t L D) ((push (gp y)) A)) / Z (cw t L ∅) 0) x = (fun x => (S.p x (A none) * ∑ y, Z (cw t x (insert e D)) ((push (gp y)) A)) / Z (cw t x ∅) 0 + t e.2 * ((S.p x ((A + ebd e) none) * ∑ y, Z (cw t x (insert e D)) ((push (gp y)) (A + ebd e))) / Z (cw t x ∅) 0)) x) x} ∈ atTop
  filter_upwards [pr_ev ((insert e D).image Prod.fst)] with L hL
  --> L : ℕ
  --> hL : ∀ x ∈ image Prod.fst (insert e D), ∀ y ∈ image Prod.fst (insert e D), (pr L) x = (pr L) y → x = y
  --> ⊢ … = (S.p L (A none) * ∑ y, Z (cw t L (insert e D)) ((push (gp y)) A)) / Z (cw t L ∅) 0 + t e.2 * ((S.p L ((A + ebd e) none) * ∑ y, Z (cw t L (insert e D)) ((push (gp y)) (A + ebd e))) / Z (cw t L ∅) 0)
  have : pe L e ∈ (D.image (pe L))ᶜ := mem_compl.2 fun m => by
    --> m : pe L e ∈ image (pe L) D  ⊢ False
    obtain ⟨d, hd, k⟩ := mem_image.1 m
    --> d : Edge;  hd : d ∈ D;  k : pe L d = pe L e
    rw [Prod.ext_iff] at k
    --> k : (pe L d).1 = (pe L e).1 ∧ (pe L d).2 = (pe L e).2
    exact h (Prod.ext (hL _ (mem_image_of_mem _ (mem_insert_of_mem hd)) _ (mem_image_of_mem _ (mem_insert_self ..)) k.1) k.2 ▸ hd)
  have : cw t L D = fun σ => (1 + t e.2 * ch (bd (pe L e)) σ) * cw t L (insert e D) σ := by
    ext; rw [cw, cw, image_insert, compl_insert, wt, ← mul_prod_erase _ _ this]; /-> x✝ : TS L → F2  ⊢ (1 + t (pe L e).2 * ch (bd (pe L e)) x✝) * ∏ x ∈ (image (pe L) D)ᶜ.erase (pe L e), (1 + t x.2 * ch (bd x) x✝) = (1 + t e.2 * ch (bd (pe L e)) x✝) * wt t ((image (pe L) D)ᶜ.erase (pe L e)) x✝ -/ rfl
  simp [this, Z_mul, ebd, sv_apply, bd, pe, sum_add_distrib, ← mul_sum]; ring

theorem dead {a} (h : ∀ i, (a, i) ∈ D ∧ (a - Pi.single i 1, i) ∈ D) (hA : A (some a) = 1) : S.X D A = 0 := by
  have : Tendsto (S.p · (A none)) atTop (𝓝 0) := by
    unfold p; split_ifs
    --> h✝ : A none = 0  ⊢ Tendsto (fun x => (↑(Fintype.card (TS x)))⁻¹) atTop (𝓝 0)
    · exact tendsto_inv_atTop_nhds_zero_nat.comp (tendsto_atTop_mono (fun L => by simp; grw [← Nat.le_self_pow] <;> omega) tendsto_id)
    --> h✝ : ¬A none = 0  ⊢ Tendsto (fun x => S.h x) atTop (𝓝 0)
    · exact S.lim
  rw [X, (le_of_tendsto_of_tendsto (S.limx D A) (this.mono_left uu_le) (uu_le ?_)).antisymm (S.x0 ..), zero_mul]
  --> ⊢ {x | (fun x => S.xl D A x ≤ (fun x => S.p x (A none)) x) x} ∈ atTop
  filter_upwards [pr_ev A.support.eraseNone] with L hL
  --> L : ℕ;  hL : ∀ x ∈ eraseNone A.support, ∀ y ∈ eraseNone A.support, (pr L) x = (pr L) y → x = y
  --> ⊢ S.xl D A L ≤ S.p L (A none)
  refine mul_le_of_le_one_right (S.p0 ..) ((Fintype.sum_eq_single (pr L a) fun y hy => ?_).trans_le (S.good.cw.ex1 _))
  --> y : TS L;  hy : y ≠ (pr L) a  ⊢ Ex (cw t L D) ((push (gp y)) A) = 0
  refine div_eq_zero_iff.2 (.inl ?_)
  --> ⊢ Z (cw t L D) ((push (gp y)) A) = 0
  refine Z_flip (dl (pr L a)) (fun σ => prod_congr rfl fun e he => ?_) ?_
  --> σ : TS L → F2;  e : TS L × Fin 3;  he : e ∈ (image (pe L) D)ᶜ
  --> ⊢ 1 + t e.2 * ch (bd e) (σ + dl ((pr L) a)) = 1 + t e.2 * ch (bd e) σ
  · rw [mem_compl, mem_image] at he
    --> he : ¬∃ a ∈ D, pe L a = e
    have a : e.1 ≠ pr L a := fun k => he ⟨_, (h e.2).1, by simp [pe, ← k]⟩
    --> ⊢ 1 + t e.2 * ch (bd e) (σ + dl ((pr L) a✝)) = 1 + t e.2 * ch (bd e) σ
    have b : e.1 + Pi.single e.2 1 ≠ pr L ‹_› := fun k => he ⟨_, (h e.2).2, by simp [pe, ← k]⟩
    --> b : e.1 + Pi.single e.2 1 ≠ (pr L) a✝
    simp only [bd, ch_add, ch_dl]; /-> ⊢ 1 + t e.2 * (sg ((σ + dl ((pr L) a✝)) e.1) * sg ((σ + dl ((pr L) a✝)) (e.1 + Pi.single e.2 1))) = 1 + t e.2 * (sg (σ e.1) * sg (σ (e.1 + Pi.single e.2 1))) -/ simp [dl, a, b]
  --> ⊢ (push (gp y)) A ⬝ᵥ dl ((pr L) a) = 1
  rw [push_eq, sum_dotProduct, sum_eq_single_of_mem (some a) (by simp [hA])]
  --> ⊢ dl (gp y (some a)) ⬝ᵥ dl ((pr L) a) = 1
  · simp [dl]
  --> ⊢ ∀ b ∈ A.support, b ≠ some a → dl (gp y b) ⬝ᵥ dl ((pr L) a) = 0
  rintro (_ | b) hb n
  --> hb : none ∈ A.support;  n : none ≠ some a  ⊢ dl (gp y none) ⬝ᵥ dl ((pr L) a) = 0
  · simp [dl, hy.symm]
  --> b : Site;  hb : some b ∈ A.support;  n : some b ≠ some a  ⊢ dl (gp y (some b)) ⬝ᵥ dl ((pr L) a) = 0
  · simp [dl, mt (hL a (by simp [hA]) b (mem_eraseNone.2 hb)) fun k => n (k ▸ rfl)]

theorem x_mov (e a) (D : Finset Edge) (A) : S.x (D.image (emov e a)) (cmov e a A) = S.x D A := by
  refine congrArg (limUnder UU) (funext fun L => congrArg₂ (· * ·) (congrArg (S.p L)
    (Finsupp.mapDomain_apply (Option.map_injective (mov e a).injective) A none)) ?_)
  --> L : ℕ
  --> ⊢ ∑ y, Ex (cw t L (image (emov e a) D)) ((push (gp y)) ((cmov e a) A)) = ∑ y, Ex (cw t L D) ((push (gp y)) A)
  have := Z_mov (t := t) e a D (0 : TS L) 0
  --> this : Z (cw t L (image (emov e a) D)) ((push (gp ((mov e ((pr L) a)) 0))) ((cmov e a) 0)) = Z (cw t L D) ((push (gp 0)) 0)
  simp only [map_zero] at this
  --> this : Z (cw t L (image (emov e a) D)) 0 = Z (cw t L D) 0
  rw [← Equiv.sum_comp (mov e (pr L a))]; /-> ⊢ ∑ i, Ex (cw t L (image (emov e a) D)) ((push (gp ((mov e ((pr L) a)) i))) ((cmov e a) A)) = … -/ simp only [Ex, Z_mov, this]

theorem mms (i : Fin 3) (c : ℤ) (h : D.image (emov (· = i) (Pi.single i c)) = D) {a b : Site} (ha : 2 * a i ≤ c) (hb : 2 * b i ≤ c) :
    S.x D (sv a + sv (mov (· = i) (Pi.single i c) b)) ≤ S.x D (sv a + sv b) := by
  obtain ⟨k, r, hr, rfl⟩ : ∃ (k : ℤ) (r : ℕ), r ≤ 1 ∧ c = 2 * k + r := ⟨c / 2, (c % 2).toNat, by omega⟩
  --> ⊢ S.x D (sv (some a) + sv (some ((mov (fun x => decide (x = i)) (Pi.single i (2 * k + ↑r))) b))) ≤ S.x D (sv (some a) + sv (some b))
  have {x : ℤ} (hx : 2 * x ≤ 2 * k + r) : ∀ᶠ L in atTop, 2 * (k - x : ZMod (L + 1)).val + r ≤ L + 1 := by
    obtain ⟨n, rfl⟩ := Int.le.dest (by omega : x ≤ k)
    --> n : ℕ;  h : image (emov (fun x => decide (x = i)) (Pi.single i (2 * (x + ↑n) + ↑r))) D = D
    --> ha : 2 * a i ≤ 2 * (x + ↑n) + ↑r;  hb : 2 * b i ≤ 2 * (x + ↑n) + ↑r;  hx : 2 * x ≤ 2 * (x + ↑n) + ↑r
    --> ⊢ ∀ᶠ (L : ℕ) in atTop, 2 * (↑(x + ↑n) - ↑x).val + r ≤ L + 1
    filter_upwards [eventually_ge_atTop (2 * n)] with L hL
    --> L : ℕ;  hL : 2 * n ≤ L
    simp; grw [Nat.mod_le]; /-> ⊢ 2 * n + r ≤ L + 1 -/ omega
  refine le_of_tendsto_of_tendsto (S.limx ..) (S.limx ..) (uu_le ?_)
  --> ⊢ {x | (fun x => S.xl D … x ≤ S.xl D (sv (some a) + sv (some b)) x) x} ∈ atTop
  filter_upwards [this ha, this hb] with L a b
  --> ha : 2 * a✝ i ≤ 2 * k + ↑r;  hb : 2 * b✝ i ≤ 2 * k + ↑r;  L : ℕ
  --> a : 2 * (↑k - ↑(a✝ i)).val + r ≤ L + 1;  b : 2 * (↑k - ↑(b✝ i)).val + r ≤ L + 1
  --> ⊢ S.xl D (sv (some a✝) + sv (some (… b✝))) L ≤ S.xl D (sv (some a✝) + sv (some b✝)) L
  simp [S.xl_even (y := 0), sv_apply, pr_mov]
  --> ⊢ Ex (cw t L D) (dl ((pr L) a✝) + dl ((mov (fun x => decide (x = i)) ((pr L) (Pi.single i (2 * k + ↑r)))) ((pr L) b✝))) ≤ Ex (cw t L D) (dl ((pr L) a✝) + dl ((pr L) b✝))
  refine div_le_div_of_nonneg_right (S.good.mms i k hr rfl (by ext; simp [pr_apply, Pi.single_apply]) _ (fun p hp => ?_) a b) (S.good.cw.nonneg _)
  --> p : TS L × Fin 3;  hp : p ∈ (image (pe L) D)ᶜ
  --> ⊢ emov (fun j => decide (j = i)) ((pr L) (Pi.single i (2 * k + ↑r))) p ∈ (image (pe L) D)ᶜ
  rw [mem_compl, mem_image] at hp ⊢
  --> hp : ¬∃ a ∈ D, pe L a = p
  --> ⊢ ¬∃ a ∈ D, pe L a = emov (fun j => decide (j = i)) ((pr L) (Pi.single i (2 * k + ↑r))) p
  rintro ⟨⟨x, l⟩, hq, e⟩
  --> x : Site;  l : Fin 3;  hq : (x, l) ∈ D
  --> e : pe L (x, l) = emov (fun j => decide (j = i)) ((pr L) (Pi.single i (2 * k + ↑r))) p  ⊢ False
  obtain ⟨e, rfl⟩ := Prod.mk.inj e
  --> hq : (x, p.2) ∈ D
  --> e✝ : pe L (x, p.2) = emov (fun j => decide (j = i)) ((pr L) (Pi.single i (2 * k + ↑r))) p
  --> e : (pr L) (x, p.2).1 = (mov (fun j => decide (j = i)) ((pr L) (Pi.single i (2 * k + ↑r)))) (if (fun j => decide (j = i)) p.2 = true then p.1 + Pi.single p.2 1 else p.1)
  refine hp ⟨_, h ▸ mem_image_of_mem _ hq, Prod.ext (funext fun j => ?_) rfl⟩
  --> j : Fin 3  ⊢ (pe L (emov (fun x => decide (x = i)) (Pi.single i (2 * k + ↑r)) (x, p.2))).1 j = p.1 j
  dsimp only at e
  --> e : (pr L) x = … (if decide (p.2 = i) = true then p.1 + Pi.single p.2 1 else p.1)
  by_cases m : j = i <;> by_cases n : p.2 = i <;> simp [pe, emov, pr_mov, e, mov_apply, m, n] <;> simp [pr_apply, m]; /-> m : j = i;  n : p.2 = i  ⊢ 2 * ↑k + ↑r - (2 * ↑k + ↑r - (p.1 i + 1) + 1) = p.1 i -/ ring

/-- Inequalities for finite ferromagnets that are at most linear in the ghost pass to the limit. -/
theorem poly (D) (s : Finset ι) (c : ι → ℝ) (A B C : ι → Ch) (d : F2)
    (hd : ∀ i ∈ s, (A i none).val + (B i none).val + (C i none).val = d.val)
    (H : ∀ L w π, w = cw t L D → 0 ≤ ∑ i ∈ s, c i * (Ex w (push π (A i)) * Ex w (push π (B i)) * Ex w (push π (C i)))) :
    0 ≤ ∑ i ∈ s, c i * (S.x D (A i) * S.x D (B i) * S.x D (C i)) := by
  refine ge_of_tendsto' (tendsto_finset_sum _ fun i _ => (((S.limx ..).mul (S.limx ..)).mul (S.limx ..)).const_mul _) fun L => ?_
  --> L : ℕ  ⊢ 0 ≤ ∑ c_1 ∈ s, c c_1 * (S.xl D (A c_1) L * S.xl D (B c_1) L * S.xl D (C c_1) L)
  refine (mul_nonneg (S.p0 L d) (sum_nonneg (s := univ) fun y _ => H L (cw t L D) (gp y) rfl)).trans_eq ?_
  --> ⊢ S.p L d * ∑ i, ∑ i_1 ∈ s, c i_1 * (Ex (cw t L D) ((push (gp i)) (A i_1)) * Ex (cw t L D) ((push (gp i)) (B i_1)) * Ex (cw t L D) ((push (gp i)) (C i_1))) = …
  rw [sum_comm, mul_sum]
  --> ⊢ ∑ i ∈ s, S.p L d * ∑ x, c i * (Ex (cw t L D) ((push (gp x)) (A i)) * Ex (cw t L D) ((push (gp x)) (B i)) * Ex (cw t L D) ((push (gp x)) (C i))) = …
  congr! 1 with i hi
  --> i : ι;  hi : i ∈ s  ⊢ … = c i * (S.xl D (A i) L * S.xl D (B i) L * S.xl D (C i) L)
  have : ∀ a b c d : F2, a.val + b.val + c.val = d.val → a = 0 ∧ b = 0 ∧ c = d ∨ a = 0 ∧ c = 0 ∧ b = d ∨ b = 0 ∧ c = 0 ∧ a = d := by decide
  have k (A : Ch) (e : A none = d) : S.xl D A L = S.p L d * ∑ y, Ex (cw t L D) (push (gp y) A) := e ▸ rfl
  obtain h | h | h := this _ _ _ _ (hd i hi) <;>
    simp only [← S.xl_even h.1, ← S.xl_even h.2.1, k _ h.2.2, ← mul_sum, ← sum_mul] <;> ring

theorem quad (D) (s : Finset ι) (c : ℝ) (B : ι → Ch) (hd : ∀ i ∈ s, B i none = 1 → A none = 1)
    (H : ∀ L (w : (TS L → F2) → ℝ) π, Ferro w → c * Ex w (push π A) ≤ c * ∑ i ∈ s, Ex w (push π (B i)) * Ex w (push π (A + B i))) :
    c * S.X D A ≤ c * ∑ i ∈ s, S.x D (B i) * S.X D (A + B i) := by
  have k : ∀ a b : F2, (b = 1 → a = 1) → b.val + (a + b).val + 0 = a.val := by decide
  simp only [X, ← mul_assoc, ← sum_mul, mul_le_mul_iff_left₀ (S.good.W0 D)]
  --> ⊢ c * S.x D A ≤ c * ∑ i ∈ s, S.x D (B i) * S.x D (A + B i)
  simpa [mul_sum] using S.poly D (insertNone s) (·.elim (-c) fun _ => c) (·.elim 0 B) (A + ·.elim 0 B) 0 (A none)
    (fun i hi => k _ _ (by cases i; simp; exact hd _ (by simpa using hi))) fun L w π e => by
      --> L : ℕ;  w : (TS L → F2) → ℝ;  π : Vx → TS L;  e : w = cw t L D
      --> ⊢ 0 ≤ ∑ i ∈ insertNone s, (i.elim (-c) fun x => c) * (Ex w ((push π) (i.elim 0 B)) * Ex w ((push π) (A + i.elim 0 B)) * Ex w ((push π) (0 i)))
      have h : Ferro w := e ▸ S.good.cw
      simpa [mul_sum, h.ex00] using H L w π h

theorem gks (D) {B : Ch} (hd : B none = 1 → A none = 1) : S.x D B * S.X D (A + B) ≤ S.X D A := by
  simpa using S.quad D {()} (-1) (fun _ => B) (fun _ _ => hd) fun L w π h => by
    --> L : ℕ;  w : (TS L → F2) → ℝ;  π : Vx → TS L;  h : Ferro w
    --> ⊢ -1 * Ex w ((push π) A) ≤ -1 * ∑ i ∈ {()}, Ex w ((push π) B) * Ex w ((push π) (A + B))
    have := h.gks (push π B) (push π A + push π B)
    --> this : Z w ((push π) B) * Z w ((push π) A + (push π) B) ≤ Z w 0 * Z w ((push π) A + (push π) B + (push π) B)
    have _ := h.pos
    --> x✝ : 0 < Z w 0
    simp [Ex] at this ⊢; field_simp; /-> this : Z w ((push π) B) * Z w ((push π) A + (push π) B) ≤ Z w 0 * Z w ((push π) A)  ⊢ Z w ((push π) B) * Z w ((push π) A + (push π) B) ≤ Z w 0 * Z w ((push π) A) -/ exact this

def scale {c : ℝ} (hc : 0 ≤ c) : State t :=
  ⟨S.good, (c * S.h ·), c * S.m, fun L => mul_nonneg hc (S.h0 L), by simpa using S.lim.const_mul c, fun L => by rw [mul_assoc, S.eq]⟩
lemma x_scale {c : ℝ} (hc : 0 ≤ c) (D A) : (S.scale hc).x D A = (if A none = 0 then 1 else c) * S.x D A :=
  tendsto_nhds_unique (limx ..) (((S.limx ..).const_mul _).congr fun L => by simp only [xl, p, scale]; /-> ⊢ (if A none = 0 then 1 else c) * ((if A none = 0 then (↑(Fintype.card (TS L)))⁻¹ else S.h L) * ∑ y, Ex (cw t L D) ((push (gp y)) A)) = (if A none = 0 then (↑(Fintype.card (TS L)))⁻¹ else c * S.h L) * ∑ y, Ex (cw t L D) ((push (gp y)) A) -/ split_ifs <;> ring)

end State
end
end Is

end

section -- Is.Bits



/-! The meaning of masks, stages and maps. -/
namespace Is
open Finset Numerics
open Problem (Site)
noncomputable section
set_option maxHeartbeats 300000

lemma sub_zero_lt {a b : ℕ} : a + 1 - b = 0 ↔ a < b := by omega
/-- Turn a vanishing count of failures into a conjunction. -/
macro "zeros" "[" l:Lean.Parser.Tactic.simpLemma,* "]" loc:Lean.Parser.Tactic.location : tactic =>
  `(tactic| simp only [Nat.add_eq_zero_iff, sum_eq_zero_iff, prod_eq_zero_iff, mem_range, Nat.sub_eq_zero_iff_le, ↓sub_zero_lt,
    ite_eq_left_iff, one_ne_zero, imp_false, not_not, $[$l:simpLemma],*] $loc)

def bt (a v : ℕ) : F2 := if a.testBit v then 1 else 0
@[simp] lemma bt_zero (v) : bt 0 v = 0 := by simp [bt]
lemma bt_succ (a v) : bt a (v + 1) = bt (a / 2) v := by simp [bt, Nat.testBit_succ]
lemma bt_val (a v) : (bt a v).val = a / 2 ^ v % 2 := by rw [← Nat.toNat_testBit, bt]; /-> ⊢ ZMod.val (if a.testBit v = true then 1 else 0) = (a.testBit v).toNat -/ cases a.testBit v <;> rfl
lemma bt_one {a v} : bt a v = 1 ↔ a / 2 ^ v % 2 = 1 := by simp [bt, Nat.testBit_eq_decide_div_mod_eq]
lemma bt_lt {a n v} (h : a < 2 ^ n) (k : n ≤ v) : bt a v = 0 := by
  simp [bt, Nat.testBit_lt_two_pow (h.trans_le (Nat.pow_le_pow_right two_pos k))]
lemma bt_two (u v) : bt (two u) v = if u = v then 1 else 0 := by simp [bt, two, Nat.testBit_two_pow]
lemma bt_mod (a v) : bt (a % 256) v = if v < 8 then bt a v else 0 := by simp [bt, Nat.testBit_mod_two_pow a 8, ite_and]
lemma bt_xr (a b v) : bt (xr a b) v = bt a v + bt b v := by
  fun_induction xr a b generalizing v
  --> ⊢ bt a✝ v = bt a✝ v + bt 0 v
  · simp
  --> h✝ : ¬b✝ = 0;  ih1✝ : ∀ (v : ℕ), bt (xr (a✝ / 2) (b✝ / 2)) v = bt (a✝ / 2) v + bt (b✝ / 2) v
  --> ⊢ bt ((a✝ + b✝) % 2 + 2 * xr (a✝ / 2) (b✝ / 2)) v = bt a✝ v + bt b✝ v
  rename_i a b _ ih
  --> h✝ : ¬b = 0;  ih : ∀ (v : ℕ), bt (xr (a / 2) (b / 2)) v = bt (a / 2) v + bt (b / 2) v
  --> ⊢ bt ((a + b) % 2 + 2 * xr (a / 2) (b / 2)) v = bt a v + bt b v
  cases v
  --> ⊢ bt ((a + b) % 2 + 2 * xr (a / 2) (b / 2)) 0 = bt a 0 + bt b 0
  · simp [bt]; /-> ⊢ (if (a + b) % 2 = 1 then 1 else 0) = (if a % 2 = 1 then 1 else 0) + if b % 2 = 1 then 1 else 0 -/ split_ifs <;> first | rfl | omega
  --> ⊢ bt ((a + b) % 2 + 2 * xr (a / 2) (b / 2)) (n✝ + 1) = bt a (n✝ + 1) + bt b (n✝ + 1)
  · simp only [bt_succ, ← ih]; congr 1; /-> ⊢ ((a + b) % 2 + 2 * xr (a / 2) (b / 2)) / 2 = xr (a / 2) (b / 2) -/ omega
lemma meet_eq {a b} : meet a b = 0 ↔ ∀ v, bt b v = 1 → bt a v = 0 := by
  fun_induction meet a b
  --> ⊢ 0 = 0 ↔ ∀ (v : ℕ), bt 0 v = 1 → bt a✝ v = 0
  · simp
  --> h✝ : ¬b✝ = 0;  ih1✝ : meet (a✝ / 2) (b✝ / 2) = 0 ↔ ∀ (v : ℕ), bt (b✝ / 2) v = 1 → bt (a✝ / 2) v = 0
  --> ⊢ a✝ % 2 * (b✝ % 2) + meet (a✝ / 2) (b✝ / 2) = 0 ↔ ∀ (v : ℕ), bt b✝ v = 1 → bt a✝ v = 0
  rename_i a b _ ih
  --> h✝ : ¬b = 0;  ih : meet (a / 2) (b / 2) = 0 ↔ ∀ (v : ℕ), bt (b / 2) v = 1 → bt (a / 2) v = 0
  --> ⊢ a % 2 * (b % 2) + meet (a / 2) (b / 2) = 0 ↔ ∀ (v : ℕ), bt b v = 1 → bt a v = 0
  rw [← Nat.and_forall_add_one, Nat.add_eq_zero_iff, ih]
  --> ⊢ (a % 2 * (b % 2) = 0 ∧ ∀ (v : ℕ), bt (b / 2) v = 1 → bt (a / 2) v = 0) ↔ (bt b 0 = 1 → bt a 0 = 0) ∧ ∀ (n : ℕ), bt b (n + 1) = 1 → bt a (n + 1) = 0
  simp only [bt_succ]; refine and_congr_left' ?_; simp [bt]; /-> ⊢ a % 2 = 0 ∨ b % 2 = 0 ↔ b % 2 = 1 → a % 2 = 0 -/ omega

variable {M N : Type} [AddCommGroup M] [Module F2 M] [AddCommGroup N] [Module F2 N] (u : ℕ → M) {a b f s z n k l m : ℕ}
def lin (a : ℕ) : M := ∑ v ∈ range a, bt a v • u v
lemma lin_range (h : ∀ v, n ≤ v → bt a v = 0) : lin u a = ∑ v ∈ range n, bt a v • u v :=
  sum_congr_of_eq_on_inter (by simp +contextual [h]) (by simp +contextual [bt_lt a.lt_two_pow_self]) (by simp)
lemma lin_le (h : a ≤ n) : lin u a = ∑ v ∈ range n, bt a v • u v := lin_range u fun _ k => bt_lt a.lt_two_pow_self (h.trans k)
@[simp] lemma lin_zero : lin u 0 = 0 := rfl
@[simp] lemma lin_xr : lin u (xr a b) = lin u a + lin u b := by
  iterate 3 rw [lin_le u (n := xr a b + a + b) (by omega)]
  --> ⊢ ∑ v ∈ range (xr a b + a + b), bt (xr a b) v • u v = ∑ v ∈ range (xr a b + a + b), bt a v • u v + ∑ v ∈ range (xr a b + a + b), bt b v • u v
  simp [bt_xr, add_smul, sum_add_distrib]
@[simp] lemma lin_two : lin u (two a) = u a := by simp [lin, bt_two, show a < two a from a.lt_two_pow_self]
@[simp] lemma lin_bit : lin u (a % 2 * b) = bt a 0 • lin u b := by rcases a.mod_two_eq_zero_or_one with h | h <;> simp [bt, h]
lemma lin_eq (a) : lin u a = lin (fun v => u (v + 1)) (a / 2) + bt a 0 • u 0 := by
  simp [lin_le u a.le_succ, lin_le _ (a.div_le_self 2), sum_range_succ', bt_succ]
lemma lin_map {F : Type} [FunLike F M N] [AddMonoidHomClass F M N] (φ : F) : φ (lin u a) = lin (fun v => φ (u v)) a := by
  simp [lin, ZMod.map_smul]
lemma lin_loc (p m) : lin u (loc p m) = lin (fun i => u (p / 64 ^ i % 64)) m := by
  fun_induction loc p m
  --> ⊢ lin u 0 = lin (fun i => u (p✝ / 64 ^ i % 64)) 0
  · rfl
  --> h✝ : ¬m✝ = 0
  --> ih1✝ : lin u (loc (p✝ / 64) (m✝ / 2)) = lin (fun i => u (p✝ / 64 / 64 ^ i % 64)) (m✝ / 2)
  --> ⊢ lin u (xr (loc (p✝ / 64) (m✝ / 2)) (m✝ % 2 * two (p✝ % 64))) = lin (fun i => u (p✝ / 64 ^ i % 64)) m✝
  rename_i p m _ ih
  --> h✝ : ¬m = 0;  ih : lin u (loc (p / 64) (m / 2)) = lin (fun i => u (p / 64 / 64 ^ i % 64)) (m / 2)
  --> ⊢ lin u (xr (loc (p / 64) (m / 2)) (m % 2 * two (p % 64))) = lin (fun i => u (p / 64 ^ i % 64)) m
  rw [lin_eq _ m]; /-> ⊢ … = lin (fun v => u (p / 64 ^ (v + 1) % 64)) (m / 2) + bt m 0 • u (p / 64 ^ 0 % 64) -/ simp [ih, Nat.div_div_eq_div_mul, pow_succ']
lemma lin_ite (v) : lin (fun i => if i = v then 1 else 0) a = bt a v := by simp +contextual [lin, bt_lt a.lt_two_pow_self]

def site (s v : ℕ) : Site := fun i => gX s v i
def vx (s v : ℕ) : Vx := if v = 8 then none else some (site s v)
abbrev chn (s a : ℕ) : Ch := lin (fun v => sv (vx s v)) a
def edg (s k : ℕ) : Edge := (site s (gE s k 0), ⟨gE s k 2 % 3, Nat.mod_lt _ three_pos⟩)
def DD (s n : ℕ) : Finset Edge := (range n).image (edg s)
abbrev St := State (tt ·)
variable (S : St) (h : Facts)
def xx (s a : ℕ) : ℝ := S.x (DD s (gN s 0)) (chn s a)
def XX (s a : ℕ) : ℝ := S.X (DD s (gN s 0)) (chn s a)

lemma chn_apply (v) (h : ∀ u, bt a u ≠ 0 → vx s u = vx s v → u = v) : chn s a (vx s v) = bt a v := by
  rw [← lin_ite, chn, lin, lin, Finsupp.finset_sum_apply]
  --> ⊢ ∑ i ∈ range a, (bt a i • sv (vx s i)) (vx s v) = ∑ v_1 ∈ range a, bt a v_1 • if v_1 = v then 1 else 0
  congr! 1 with u; simp [sv_apply]; /-> u : ℕ;  a✝ : u ∈ range a  ⊢ (if vx s u = vx s v then bt a u else 0) = if u = v then bt a u else 0 -/ grind
lemma chn_none : chn s a none = bt a 8 := chn_apply 8 (by simp [vx])

abbrev fE (f : ℕ) : Fin 3 → Bool := fun i => mE f i = 1
abbrev fA (f : ℕ) : Site := fun i => mA f i - 64
lemma vd_ok (H : vd f a b = 0) : (vx (mS f 0) a).map (mov (fE f) (fA f)) = vx (mS f 2) b := by
  unfold vd at H
  --> H : (if a = 8 then if b = 8 then 0 else 1 else if b = 8 then 1 else ∑ i ∈ range 3, if (gX (mS f 2) b i + 64 + if mE f i = 1 then 2 * gX (mS f 0) a i else 0) = mA f i + gX (mS f 0) a i then 0 else 1) = 0
  split_ifs at H <;> simp [vx, *]
  --> h✝¹ : ¬a = 8;  h✝ : ¬b = 8;  H : (∑ i ∈ range 3, …) = 0
  --> ⊢ (mov (fE f) (fA f)) (site (mS f 0) a) = site (mS f 2) b
  zeros [] at H
  --> H : ∀ i < 3, (gX (mS f 2) b i + 64 + if mE f i = 1 then 2 * gX (mS f 0) a i else 0) = mA f i + gX (mS f 0) a i
  ext i; have := H i i.2
  --> i : Fin 3
  --> this : (gX (mS f 2) b ↑i + 64 + if mE f ↑i = 1 then 2 * gX (mS f 0) a ↑i else 0) = mA f ↑i + gX (mS f 0) a ↑i
  --> ⊢ (mov (fE f) (fA f)) (site (mS f 0) a) i = site (mS f 2) b i
  simp [mov_apply, site, fA]; /-> ⊢ (if mE f ↑i = 1 then ↑(mA f ↑i) - 64 - ↑(gX (mS f 0) a ↑i) else ↑(mA f ↑i) - 64 + ↑(gX (mS f 0) a ↑i)) = ↑(gX (mS f 2) b ↑i) -/ split_ifs at this ⊢ <;> omega

lemma maps_ok (H : maps a f 0 b = 0) : cmov (fE f) (fA f) (chn (mS f 0) a) = chn (mS f 2) b := by
  have (v) (H : maps a f v b = 0) : cmov (fE f) (fA f) (lin (fun i => sv (vx (mS f 0) (i + v))) a) = chn (mS f 2) b := by
    clear * - H
    fun_induction maps a f v b
    --> H : b✝ = 0  ⊢ (cmov (fE f) (fA f)) (lin (fun i => sv (vx (mS f 0) (i + v✝))) 0) = chn (mS f 2) b✝
    · simp [H]
    --> h✝ : ¬a✝ = 0
    --> ih1✝ : maps (a✝ / 2) f (v✝ + 1) (if h : a✝ % 2 = 0 then b✝ else xr b✝ (two (mP f v✝))) = 0 → (cmov (fE f) (fA f)) (lin (fun i => sv (vx (mS f 0) (i + (v✝ + 1)))) (a✝ / 2)) = chn (mS f 2) (if h : a✝ % 2 = 0 then b✝ else xr b✝ (two (mP f v✝)))
    --> H : a✝ % 2 * mV f v✝ + maps (a✝ / 2) f (v✝ + 1) (if a✝ % 2 = 0 then b✝ else xr b✝ (two (mP f v✝))) = 0
    --> ⊢ (cmov (fE f) (fA f)) (lin (fun i => sv (vx (mS f 0) (i + v✝))) a✝) = chn (mS f 2) b✝
    rename_i a v b _ ih
    --> h✝ : ¬a = 0
    --> ih : maps (a / 2) f (v + 1) (if h : a % 2 = 0 then b else xr b (two (mP f v))) = 0 → (cmov (fE f) (fA f)) (lin (fun i => sv (vx (mS f 0) (i + (v + 1)))) (a / 2)) = chn (mS f 2) (if h : a % 2 = 0 then b else xr b (two (mP f v)))
    --> H : a % 2 * mV f v + maps (a / 2) f (v + 1) (if a % 2 = 0 then b else xr b (two (mP f v))) = 0
    --> ⊢ (cmov (fE f) (fA f)) (lin (fun i => sv (vx (mS f 0) (i + v))) a) = chn (mS f 2) b
    rw [lin_eq, map_add]
    --> ⊢ (cmov (fE f) (fA f)) (lin (fun v_1 => sv (vx (mS f 0) (v_1 + 1 + v))) (a / 2)) + (cmov (fE f) (fA f)) (bt a 0 • sv (vx (mS f 0) (0 + v))) = chn (mS f 2) b
    simp only [add_assoc, add_comm 1, ih (Nat.add_eq_zero_iff.1 H).2]
    --> ⊢ chn (mS f 2) (if h : a % 2 = 0 then b else xr b (two (mP f v))) + … = chn (mS f 2) b
    rcases a.mod_two_eq_zero_or_one with k | k <;> simp [bt, k] at H ⊢
    --> k : a % 2 = 1;  H : mV f v = 0 ∧ maps (a / 2) f (v + 1) (xr b (two (mP f v))) = 0
    --> ⊢ lin (fun v => sv (vx (mS f 2) v)) b + sv (vx (mS f 2) (mP f v)) + sv (Option.map (⇑(mov (fE f) (fA f))) (vx (mS f 0) v)) = chn (mS f 2) b
    simp [vd_ok H.1, add_assoc]
  exact this 0 H

include h
lemma step_ok (hs : s < gCount) (hk : k < gN s 1) : (gE s k 0 ≠ 8 ∧ gE s k 1 ≠ 8 ∧ gE s k 0 < 48 ∧ gE s k 1 < 48) ∧
    site s (gE s k 1) = (edg s k).1 + Pi.single (edg s k).2 1 := by
  have := ((h.2.2.2.1 s hs).2.1 k hk).1
  --> this : step s (gE s k 0) (gE s k 1) (gE s k 2) = 0
  zeros [step] at this
  --> this : (gE s k 0 ≠ 8 ∧ gE s k 1 ≠ 8 ∧ gE s k 0 < 48 ∧ gE s k 1 < 48) ∧ ∀ i < 3, gX s (gE s k 1) i = gX s (gE s k 0) i + if i = gE s k 2 % 3 then 1 else 0
  exact ⟨this.1, funext fun i => by simp [site, edg, this.2 i i.2, Pi.single_apply, Fin.ext_iff]⟩

lemma ed_ok (hs : mS f 0 < gCount ∧ mS f 1 ≤ gN (mS f 0) 1) (hk : k < mS f 1) (H : ed f k l = 0) :
    emov (fE f) (fA f) (edg (mS f 0) k) = edg (mS f 2) l := by
  obtain ⟨a, b⟩ := step_ok h hs.1 (hk.trans_le hs.2)
  --> a : gE (mS f 0) k 0 ≠ 8 ∧ gE (mS f 0) k 1 ≠ 8 ∧ gE (mS f 0) k 0 < 48 ∧ gE (mS f 0) k 1 < 48
  --> b : site (mS f 0) (gE (mS f 0) k 1) = (edg (mS f 0) k).1 + Pi.single (edg (mS f 0) k).2 1
  zeros [ed] at H
  --> H : gE (mS f 0) k 2 = gE (mS f 2) l 2 ∧ vd f (gE (mS f 0) k (if mE f (gE (mS f 0) k 2 % 3) = 1 then 1 else 0)) (gE (mS f 2) l 0) = 0
  have := (vd_ok H.2).symm
  --> this : vx (mS f 2) (gE (mS f 2) l 0) = Option.map (⇑(mov (fE f) (fA f))) (vx (mS f 0) (gE (mS f 0) k (if mE f (gE (mS f 0) k 2 % 3) = 1 then 1 else 0)))
  rw [emov, ← b]
  --> ⊢ ((mov (fE f) (fA f)) (if fE f (edg (mS f 0) k).2 = true then site (mS f 0) (gE (mS f 0) k 1) else (edg (mS f 0) k).1), (edg (mS f 0) k).2) = edg (mS f 2) l
  simp [edg, ← H.1]
  --> ⊢ (mov (fE f) (fA f)) (if mE f (gE (mS f 0) k 2 % 3) = 1 then site (mS f 0) (gE (mS f 0) k 1) else site (mS f 0) (gE (mS f 0) k 0)) = site (mS f 2) (gE (mS f 2) l 0)
  split_ifs at this ⊢ <;> simp [vx, a] at this <;> exact this.2.symm

lemma sup_ok (H : mSup f = 0) : DD (mS f 2) (gN (mS f 2) 0) ⊆ (DD (mS f 0) (mS f 1)).image (emov (fE f) (fA f)) := by
  zeros [mSup] at H
  --> H : (mS f 0 < gCount ∧ mS f 1 ≤ gN (mS f 0) 1) ∧ ∀ i < gN (mS f 2) 0, ∃ a < mS f 1, ed f a i = 0
  simp only [DD, image_subset_iff, image_image, mem_image, mem_range]
  --> ⊢ ∀ x < gN (mS f 2) 0, ∃ a < mS f 1, (emov (fE f) (fA f) ∘ edg (mS f 0)) a = edg (mS f 2) x
  exact fun l hl => (H.2 l hl).imp fun k p => ⟨p.1, ed_ok h H.1 p.1 p.2⟩

lemma iso_ok (H : iso f s n z = 0) : (DD s n).image (emov (fE f) (fA f)) = DD z (gN z 0) ∧ mS f 0 = s ∧ mS f 2 = z := by
  zeros [iso] at H
  --> H : (mSub f = 0 ∧ mSup f = 0) ∧ mS f 0 = s ∧ mS f 1 = n ∧ mS f 2 = z
  obtain ⟨⟨a, b⟩, rfl, rfl, rfl⟩ := H
  --> a : mSub f = 0;  b : mSup f = 0
  --> ⊢ image (emov (fE f) (fA f)) (DD (mS f 0) (mS f 1)) = DD (mS f 2) (gN (mS f 2) 0) ∧ mS f 0 = mS f 0 ∧ mS f 2 = mS f 2
  refine ⟨(sup_ok h b).antisymm' ?_, rfl, rfl⟩
  --> ⊢ image (emov (fE f) (fA f)) (DD (mS f 0) (mS f 1)) ⊆ DD (mS f 2) (gN (mS f 2) 0)
  zeros [mSup, mSub] at a b
  --> a : ∀ i < mS f 1, ∃ a < gN (mS f 2) 0, ed f i a = 0
  --> b : (mS f 0 < gCount ∧ mS f 1 ≤ gN (mS f 0) 1) ∧ ∀ i < gN (mS f 2) 0, ∃ a < mS f 1, ed f a i = 0
  simp only [DD, image_subset_iff, image_image, mem_image, mem_range]
  --> ⊢ ∀ x < mS f 1, ∃ a < gN (mS f 2) 0, edg (mS f 2) a = (emov (fE f) (fA f) ∘ edg (mS f 0)) x
  exact fun k hk => (a k hk).imp fun l p => ⟨p.1, (ed_ok h b.1 hk p.2).symm⟩

lemma same_ok (H : same f s a z b = 0) : xx S z b = xx S s a ∧ XX S z b = XX S s a := by
  zeros [same] at H
  --> H : iso f s (gN s 0) z = 0 ∧ maps a f 0 b = 0
  obtain ⟨e, rfl, rfl⟩ := iso_ok h H.1
  --> H : iso f (mS f 0) (gN (mS f 0) 0) (mS f 2) = 0 ∧ maps a f 0 b = 0
  --> e : image (emov (fE f) (fA f)) (DD (mS f 0) (gN (mS f 0) 0)) = DD (mS f 2) (gN (mS f 2) 0)
  --> ⊢ xx S (mS f 2) b = xx S (mS f 0) a ∧ XX S (mS f 2) b = XX S (mS f 0) a
  simp only [xx, XX, State.X, ← e, ← maps_ok H.2, S.x_mov, W_mov, and_self]

def xn (m n : ℕ) : ℝ := xx S (dS m) (nA (dN (6 * m) + n))
lemma node_ok (H : isNode m n a = 0) : n < size m ∧ xn S m n = xx S (dS m) a := by
  zeros [isNode, ← or_iff_not_imp_left] at H
  --> H : n < size m ∧ (a = nA (dN (6 * m) + n) ∨ same (gMap (dS m) 0 + canon (dS m) a % 8) (dS m) a (dS m) (nA (dN (6 * m) + n)) = 0)
  exact ⟨H.1, H.2.elim (· ▸ rfl) fun k => (same_ok S h k).1⟩

lemma expand (hs : s < gCount) (H : n + l = gN s 1) (A) :
    S.X (DD s n) A = ∑ k ∈ range (2 ^ l), coef k s n * S.X (DD s (gN s 1)) (A + chn s (ends k s n)) := by
  have c0 (n) : coef 0 s n = 1 := by rw [coef]; /-> ⊢ (if 0 = 0 then 1 else coef (0 / 2) s (n + 1) * if 0 % 2 = 0 then 1 else tt (gE s n 2 % 3)) = 1 -/ rfl
  have e0 (n) : ends 0 s n = 0 := by rw [ends]; /-> ⊢ (if 0 = 0 then 0 else xr (ends (0 / 2) s (n + 1)) (0 % 2 * xr (two (gE s n 0)) (two (gE s n 1)))) = 0 -/ rfl
  induction l generalizing n A with
  --> H : n + 0 = gN s 1
  --> ⊢ State.X S (DD s n) A = ∑ k ∈ range (2 ^ 0), coef k s n * State.X S (DD s (gN s 1)) (A + chn s (ends k s n))
  | zero => simp [c0, e0, ← H]
  | succ l ih =>
    --> ih : ∀ {n : ℕ}, n + l = gN s 1 → ∀ (A : Ch), State.X S (DD s n) A = ∑ k ∈ range (2 ^ l), coef k s n * State.X S (DD s (gN s 1)) (A + chn s (ends k s n))
    --> H : n + (l + 1) = gN s 1  ⊢ State.X S (DD s n) A = ∑ k ∈ range (2 ^ (l + 1)), …
    have hn : n < gN s 1 := by omega
    obtain ⟨a, b⟩ := step_ok h hs hn
    --> a : gE s n 0 ≠ 8 ∧ gE s n 1 ≠ 8 ∧ gE s n 0 < 48 ∧ gE s n 1 < 48
    --> b : site s (gE s n 1) = (edg s n).1 + Pi.single (edg s n).2 1
    have c (k) : coef k s n = coef (k / 2) s (n + 1) * if k % 2 = 0 then 1 else tt (edg s n).2 := by
      rw [coef]; /-> ⊢ (if k = 0 then 1 else coef (k / 2) s (n + 1) * if k % 2 = 0 then 1 else tt (gE s n 2 % 3)) = … -/ by_cases p : k = 0 <;> simp [p, c0, edg]
    have e (k) : chn s (ends k s n) = bt k 0 • ebd (edg s n) + chn s (ends (k / 2) s (n + 1)) := by
      rw [ends, add_comm (_ • _)]; /-> ⊢ chn s (if k = 0 then 0 else xr (ends (k / 2) s (n + 1)) (k % 2 * xr (two (gE s n 0)) (two (gE s n 1)))) = chn s (ends (k / 2) s (n + 1)) + bt k 0 • ebd (edg s n) -/ split_ifs with p <;> simp [p, e0, ebd, chn, vx, a, b, edg]
    rw [S.edge (e := edg s n), DD, ← image_insert, ← range_add_one, ← DD, ih (by omega), @ih (n + 1) (by omega), pow_succ, sum_range_mul, mul_sum, ← sum_add_distrib]
    --> ⊢ ∑ x ∈ range (2 ^ l), (coef x s (n + 1) * State.X S (DD s (gN s 1)) (A + chn s (ends x s (n + 1))) + tt ↑(edg s n).2 * (coef x s (n + 1) * State.X S (DD s (gN s 1)) (A + ebd (edg s n) + chn s (ends x s (n + 1))))) = ∑ a ∈ range (2 ^ l), ∑ b ∈ range 2, coef (a * 2 + b) s n * State.X S (DD s (gN s 1)) (A + chn s (ends (a * 2 + b) s n))
    · congr! 1 with k
      --> k : ℕ;  a✝ : k ∈ range (2 ^ l)
      --> ⊢ coef k s (n + 1) * State.X S (DD s (gN s 1)) (A + chn s (ends k s (n + 1))) + tt ↑(edg s n).2 * (coef k s (n + 1) * State.X S (DD s (gN s 1)) (A + ebd (edg s n) + chn s (ends k s (n + 1)))) = ∑ b ∈ range 2, coef (k * 2 + b) s n * State.X S (DD s (gN s 1)) (A + chn s (ends (k * 2 + b) s n))
      simp [sum_range_succ, c, e, bt, add_assoc, show (k * 2 + 1) / 2 = k by omega]; /-> ⊢ tt ↑(edg s n).2 * (coef k s (n + 1) * State.X S (DD s (gN s 1)) (A + (ebd (edg s n) + chn s (ends k s (n + 1))))) = coef k s (n + 1) * tt ↑(edg s n).2 * State.X S (DD s (gN s 1)) (A + (ebd (edg s n) + chn s (ends k s (n + 1)))) -/ ring
    --> ⊢ edg s n ∉ DD s n
    simp only [DD, mem_image, mem_range]
    --> ⊢ ¬∃ a < n, edg s a = edg s n
    rintro ⟨k, hk, p⟩
    --> k : ℕ;  hk : k < n;  p : edg s k = edg s n  ⊢ False
    simp [edg, funext_iff, site] at p
    --> p : (∀ (x : Fin 3), gX s (gE s k 0) ↑x = gX s (gE s n 0) ↑x) ∧ gE s k 2 % 3 = gE s n 2 % 3
    simpa [apart, sum_range, p] using ((h.2.2.2.1 s hs).2.1 n hn).2 k hk

lemma ends_lt (hs : s < gCount) (hk : k < 2 ^ (gN s 1 - n)) (hl : 48 ≤ l) : bt (ends k s n) l = 0 := by
  fun_induction ends k s n
  --> hk : 0 < 2 ^ (gN s 1 - n✝)  ⊢ bt 0 l = 0
  · simp
  --> h✝ : ¬k✝ = 0;  ih1✝ : k✝ / 2 < 2 ^ (gN s 1 - (n✝ + 1)) → bt (ends (k✝ / 2) s (n✝ + 1)) l = 0
  --> hk : k✝ < 2 ^ (gN s 1 - n✝)
  --> ⊢ bt (xr (ends (k✝ / 2) s (n✝ + 1)) (k✝ % 2 * xr (two (gE s n✝ 0)) (two (gE s n✝ 1)))) l = 0
  rename_i k n p ih
  --> p : ¬k = 0;  ih : k / 2 < 2 ^ (gN s 1 - (n + 1)) → bt (ends (k / 2) s (n + 1)) l = 0
  --> hk : k < 2 ^ (gN s 1 - n)
  --> ⊢ bt (xr (ends (k / 2) s (n + 1)) (k % 2 * xr (two (gE s n 0)) (two (gE s n 1)))) l = 0
  have hn : n < gN s 1 := by by_contra! q; /-> q : gN s 1 ≤ n  ⊢ False -/ simp [q, p] at hk
  have := (step_ok h hs hn).1
  --> this : gE s n 0 ≠ 8 ∧ gE s n 1 ≠ 8 ∧ gE s n 0 < 48 ∧ gE s n 1 < 48
  rw [show gN s 1 - n = gN s 1 - (n + 1) + 1 by omega] at hk
  --> hk : k < 2 ^ (gN s 1 - (n + 1) + 1)
  rw [bt_xr, ih (by omega), ← lin_ite, lin_bit, lin_xr, lin_two, lin_two, if_neg (by omega), if_neg (by omega)]; /-> ⊢ 0 + bt k 0 • (0 + 0) = 0 -/ simp

lemma dead_ok (hs : s < gCount) (ha : ∀ v, 48 ≤ v → bt a v = 0) (H : meet a (gZ s) ≠ 0) : S.X (DD s (gN s 1)) (chn s a) = 0 := by
  simp [meet_eq] at H
  --> H : ∃ x, bt (gZ s) x = 1 ∧ ¬bt a x = 0
  obtain ⟨v, p, q⟩ := H
  --> v : ℕ;  p : bt (gZ s) v = 1;  q : ¬bt a v = 0
  have lt {v} (q : bt a v ≠ 0) : v < 48 := not_le.1 (mt (ha v) q)
  obtain ⟨u, e⟩ := ((h.2.2.2.1 s hs).2.2 v (lt q)).resolve_left (by simp [two, bt_one.1 p])
  --> u : ∀ u < 48, u = v ∨ apart s u v ≠ 0
  --> e : ∀ i < 3, ∀ j < 2, (∏ k ∈ range (gN s 1), if gE s k j = v ∧ gE s k 2 % 3 = i then 0 else 1) = 0
  zeros [] at e
  --> e : ∀ i < 3, ∀ j < 2, ∃ a < gN s 1, gE s a j = v ∧ gE s a 2 % 3 = i
  have : vx s v = some (site s v) := by
    obtain ⟨k, hk, rfl, -⟩ := e 0 three_pos 0 two_pos
    --> k : ℕ;  hk : k < gN s 1;  p : bt (gZ s) (gE s k 0) = 1;  q : ¬bt a (gE s k 0) = 0
    --> u : ∀ u < 48, u = gE s k 0 ∨ apart s u (gE s k 0) ≠ 0
    --> e : ∀ i < 3, ∀ j < 2, ∃ a < gN s 1, gE s a j = gE s k 0 ∧ gE s a 2 % 3 = i
    --> ⊢ vx s (gE s k 0) = some (site s (gE s k 0))
    exact if_neg (step_ok h hs hk).1.1
  refine S.dead (a := site s v) (fun i => ?_) ?_
  --> i : Fin 3  ⊢ (site s v, i) ∈ DD s (gN s 1) ∧ (site s v - Pi.single i 1, i) ∈ DD s (gN s 1)
  · simp only [DD, mem_image, mem_range]
    --> ⊢ (∃ a < gN s 1, edg s a = (site s v, i)) ∧ ∃ a < gN s 1, edg s a = (site s v - Pi.single i 1, i)
    refine ⟨(e i i.2 0 two_pos).imp (by simp +contextual [edg]), (e i i.2 1 one_lt_two).imp ?_⟩
    --> ⊢ ∀ (a : ℕ), a < gN s 1 ∧ gE s a 1 = v ∧ gE s a 2 % 3 = ↑i → a < gN s 1 ∧ …
    rintro k ⟨hk, rfl, r⟩
    --> k : ℕ;  hk : k < gN s 1;  r : gE s k 2 % 3 = ↑i;  p : bt (gZ s) (gE s k 1) = 1
    --> q : ¬bt a (gE s k 1) = 0;  u : ∀ u < 48, u = gE s k 1 ∨ apart s u (gE s k 1) ≠ 0
    --> e : ∀ i < 3, ∀ j < 2, ∃ a < gN s 1, gE s a j = gE s k 1 ∧ gE s a 2 % 3 = i
    --> this : vx s (gE s k 1) = some (site s (gE s k 1))
    --> ⊢ k < gN s 1 ∧ edg s k = (site s (gE s k 1) - Pi.single i 1, i)
    obtain rfl : (edg s k).2 = i := Fin.ext r
    --> ⊢ k < gN s 1 ∧ edg s k = (site s (gE s k 1) - Pi.single (edg s k).2 1, (edg s k).2)
    simp [hk, (step_ok h hs hk).2]
  --> ⊢ (chn s a) (some (site s v)) = 1
  rw [← this, chn_apply, (f2 _).resolve_left q]
  --> ⊢ ∀ (u : ℕ), bt a u ≠ 0 → vx s u = vx s v → u = v
  refine fun w p q => (u w (lt p)).resolve_right ?_
  --> w : ℕ;  p : bt a w ≠ 0;  q : vx s w = vx s v  ⊢ ¬apart s w v ≠ 0
  rw [this] at q
  --> q : vx s w = some (site s v)
  simp [vx, funext_iff, site] at q
  --> q : ¬w = 8 ∧ ∀ (x : Fin 3), gX s w ↑x = gX s v ↑x
  simp [apart, sum_range, q, -sum_eq_zero_iff]

lemma mode_ok (hm : m < dCount) : modeOk m = 0 := by
  simpa [Nat.div_add_mod, hm.not_ge] using h.2.2.2.2.2.2.1 (m / 4) (by omega) (m % 4) (by omega)

omit h
lemma seg_ok {u nu t nt} (H : segOk u nu t nt = 0) (F : ℕ → ℕ → ℝ) :
    ∑ b ∈ range nt, ∑ j ∈ range (ptr (t + b + 1) - ptr (t + b)), F (ent (ptr (t + b) + j)) (t + b) =
      ∑ b ∈ range nu, ∑ q ∈ range (cnt (u + b)), F (pay (off (u + b) + q)) (tg (off (u + b) + q)) := by
  zeros [segOk] at H
  --> H : (ptr t = off u ∧ ptr (t + nt) = off (u + nu)) ∧ ∀ i < nt, ptr (t + i) ≤ ptr (t + i + 1) ∧ ∀ i_1 < ptr (t + i + 1) - ptr (t + i), off u ≤ ord (ptr (t + i) + i_1) ∧ ord (ptr (t + i) + i_1) < off (u + nu) ∧ tg (ord (ptr (t + i) + i_1)) = t + i ∧ (i_1 = 0 ∨ ord (ptr (t + i) + (i_1 - 1)) < ord (ptr (t + i) + i_1))
  have a (n : ℕ) : off u ≤ off (u + n) ∧ ∑ b ∈ range n, ∑ q ∈ range (cnt (u + b)), F (pay (off (u + b) + q)) (tg (off (u + b) + q)) =
      ∑ e ∈ Ico (off u) (off (u + n)), F (pay e) (tg e) := by
    induction n with
    --> ⊢ off u ≤ off (u + 0) ∧ ∑ b ∈ range 0, … = ∑ e ∈ Ico (off u) (off (u + 0)), F (pay e) (tg e)
    | zero => simp
    | succ n ih =>
      --> ih : off u ≤ off (u + n) ∧ ∑ b ∈ range n, ∑ q ∈ range (cnt (u + b)), F (pay (off (u + b) + q)) (tg (off (u + b) + q)) = ∑ e ∈ Ico (off u) (off (u + n)), F (pay e) (tg e)
      --> ⊢ off u ≤ off (u + (n + 1)) ∧ ∑ b ∈ range (n + 1), … = ∑ e ∈ Ico (off u) (off (u + (n + 1))), F (pay e) (tg e)
      rw [show off (u + (n + 1)) = off (u + n) + cnt (u + n) by rw [off]; simp, sum_range_succ, ih.2,
        ← sum_Ico_consecutive _ ih.1 (Nat.le_add_right ..), sum_Ico_eq_sum_range _ (off (u + n))]
      --> ⊢ off u ≤ off (u + n) + cnt (u + n) ∧ ∑ e ∈ Ico (off u) (off (u + n)), F (pay e) (tg e) + ∑ q ∈ range (cnt (u + n)), F (pay (off (u + n) + q)) (tg (off (u + n) + q)) = ∑ i ∈ Ico (off u) (off (u + n)), F (pay i) (tg i) + ∑ k ∈ range (off (u + n) + cnt (u + n) - off (u + n)), F (pay (off (u + n) + k)) (tg (off (u + n) + k))
      simp; /-> ⊢ off u ≤ off (u + n) + cnt (u + n) -/ omega
  have b (n : ℕ) : ptr (t + n) - ptr t ≤ ∑ b ∈ range n, (ptr (t + b + 1) - ptr (t + b)) := by
    induction n with
    --> ⊢ ptr (t + 0) - ptr t ≤ ∑ b ∈ range 0, (ptr (t + b + 1) - ptr (t + b))
    | zero => simp
    --> ih : ptr (t + n) - ptr t ≤ ∑ b ∈ range n, (ptr (t + b + 1) - ptr (t + b))
    --> ⊢ ptr (t + (n + 1)) - ptr t ≤ ∑ b ∈ range (n + 1), (ptr (t + b + 1) - ptr (t + b))
    | succ n ih => rw [sum_range_succ, ← add_assoc]; /-> ⊢ ptr (t + n + 1) - ptr t ≤ ∑ x ∈ range n, (ptr (t + x + 1) - ptr (t + x)) + (ptr (t + n + 1) - ptr (t + n)) -/ omega
  have c {b i j} (hb : b < nt) (hj : j < ptr (t + b + 1) - ptr (t + b)) (k : i < j) : ord (ptr (t + b) + i) < ord (ptr (t + b) + j) := by
    induction j with
    --> hj : 0 < ptr (t + b + 1) - ptr (t + b);  k : i < 0  ⊢ ord (ptr (t + b) + i) < ord (ptr (t + b) + 0)
    | zero => omega
    | succ j ih =>
      --> ih : j < ptr (t + b + 1) - ptr (t + b) → i < j → ord (ptr (t + b) + i) < ord (ptr (t + b) + j)
      --> hj : j + 1 < ptr (t + b + 1) - ptr (t + b);  k : i < j + 1
      --> ⊢ ord (ptr (t + b) + i) < ord (ptr (t + b) + (j + 1))
      have := ((H.2 b hb).2 _ hj).2.2.2.resolve_left j.succ_ne_zero
      --> this : ord (ptr (t + b) + (j + 1 - 1)) < ord (ptr (t + b) + (j + 1))
      obtain k | rfl := Nat.lt_succ_iff_lt_or_eq.1 k
      --> k : i < j
      exacts [(ih (by omega) k).trans this, this]
  rw [(a nu).2, sum_sigma']
  --> ⊢ ∑ x ∈ (range nt).sigma fun b => …, F (ent (ptr (t + x.fst) + x.snd)) (t + x.fst) = ∑ e ∈ Ico (off u) (off (u + nu)), F (pay e) (tg e)
  set s := (range nt).sigma fun b => range (ptr (t + b + 1) - ptr (t + b))
  --> ⊢ ∑ x ∈ s, F (ent (ptr (t + x.fst) + x.snd)) (t + x.fst) = ∑ e ∈ Ico (off u) (off (u + nu)), F (pay e) (tg e)
  have d {p} (k : p ∈ s) := (mem_sigma.1 k).imp mem_range.1 mem_range.1
  --> d : ∀ {p : (_ : ℕ) × ℕ}, p ∈ s → p.fst < nt ∧ p.snd < ptr (t + p.fst + 1) - ptr (t + p.fst)
  have e {p} (k : p ∈ s) := (H.2 _ (d k).1).2 _ (d k).2
  --> e : ∀ {p : (_ : ℕ) × ℕ}, p ∈ s → off u ≤ ord (ptr (t + p.fst) + p.snd) ∧ ord (ptr (t + p.fst) + p.snd) < off (u + nu) ∧ tg (ord (ptr (t + p.fst) + p.snd)) = t + p.fst ∧ (p.snd = 0 ∨ ord (ptr (t + p.fst) + (p.snd - 1)) < ord (ptr (t + p.fst) + p.snd))
  have i : Set.InjOn (fun p : (_ : ℕ) × ℕ => ord (ptr (t + p.1) + p.2)) s := by
    rintro ⟨b, i⟩ p ⟨b', j⟩ q k
    --> b i : ℕ;  p : ⟨b, i⟩ ∈ ↑s;  b' j : ℕ;  q : ⟨b', j⟩ ∈ ↑s
    --> k : (fun p => ord (ptr (t + p.fst) + p.snd)) ⟨b, i⟩ = (fun p => ord (ptr (t + p.fst) + p.snd)) ⟨b', j⟩
    --> ⊢ ⟨b, i⟩ = ⟨b', j⟩
    obtain rfl : b = b' := Nat.add_left_cancel ((e p).2.2.1.symm.trans ((congrArg tg k).trans (e q).2.2.1))
    --> ⊢ ⟨b, i⟩ = ⟨b, j⟩
    rw [le_antisymm (not_lt.1 (mt (c (d p).1 (d p).2) k.not_gt)) (not_lt.1 (mt (c (d q).1 (d q).2) k.not_lt)) (a := i) (b := j)]
  --> i : Set.InjOn (fun p => ord (ptr (t + p.fst) + p.snd)) ↑s
  have m (p) (k : p ∈ s) := mem_Ico.2 ⟨(e k).1, (e k).2.1⟩
  --> m : ∀ p ∈ s, ord (ptr (t + p.fst) + p.snd) ∈ Ico (off u) (off (u + nu))
  exact sum_nbij _ m i (surjOn_of_injOn_of_card_le _ m i (by simpa [s, H.1] using b nt)) fun p k => by rw [(e k).2.2.1, ent]

notation "𝔹" => 68719476736
notation "𝕂" => 4503599627370496

/-- `n` is a lower (`d = 0`) or upper bound for `r`. -/
def Bd (d n : ℕ) (r : ℝ) : Prop := 0 ≤ r ∧ if d = 0 then n ≤ r else r ≤ n
def Iv (m : ℕ) (iv : ℕ → ℕ) (n : ℕ) : Prop := ∀ d < 2, Bd d (iv (2 * n + d)) (𝔹 * xn S m n)

end
end Is

end

section -- Is.Ghs


/-! The GHS inequality, by four replicas. -/
namespace Is
open Finset
noncomputable section
set_option maxHeartbeats 300000

variable {T ι : Type} [Fintype T] [DecidableEq T] {W : (T → Fin 4 → F2) → ℝ}

def hadM : Fin 4 → Fin 4 → ℝ := ![![1, 1, 1, 1], ![1, 1, -1, -1], ![1, -1, 1, -1], ![-1, 1, 1, -1]]
def hadV (k : Fin 4) (s : Fin 4 → F2) : ℝ := ∑ r, hadM k r / 2 * sg (s r)
def Mom (W : (T → Fin 4 → F2) → ℝ) : Prop := ∀ n : T × Fin 4 → ℕ, 0 ≤ ∑ ω, W ω * ∏ p, hadV p.2 (ω p.1) ^ n p

lemma Mom.var (h : Mom W) (v k) : Mom fun ω => W ω * hadV k (ω v) := fun n =>
  (h fun p => (if p = (v, k) then 1 else 0) + n p).trans_eq (by simp [pow_add, prod_mul_distrib, mul_assoc, -ite_mul])

lemma Mom.sum {W : ι → (T → Fin 4 → F2) → ℝ} (s : Finset ι) (h : ∀ i, Mom (W i)) : Mom fun ω => ∑ i ∈ s, W i ω := fun n => by
  --> ⊢ 0 ≤ ∑ ω, (fun ω => ∑ i ∈ s, W i ω) ω * ∏ p, hadV p.2 (ω p.1) ^ n p
  simp only [sum_mul]; rw [sum_comm]; /-> ⊢ 0 ≤ ∑ y ∈ s, ∑ x, W y x * ∏ p, hadV p.2 (x p.1) ^ n p -/ exact sum_nonneg fun i _ => h i n

lemma Mom.edge (h : Mom W) (u v) {t : ℝ} (h0 : 0 ≤ t) (h1 : t ≤ 1 / 3) :
    Mom fun ω => (∏ r, (1 + t * (sg (ω u r) * sg (ω v r)))) * W ω := by
  have k {c : ℝ} (hc : 0 ≤ c) (n : ℕ) : Mom fun ω => c * W ω * (∑ r, sg (ω u r) * sg (ω v r)) ^ n := by
    induction n with
    --> ⊢ Mom fun ω => c * W ω * (∑ r, sg (ω u r) * sg (ω v r)) ^ 0
    | zero => intro n; /-> n : T × Fin 4 → ℕ  ⊢ 0 ≤ ∑ ω, (fun ω => c * W ω * (∑ r, sg (ω u r) * sg (ω v r)) ^ 0) ω * ∏ p, hadV p.2 (ω p.1) ^ n p -/ simpa [mul_assoc, mul_sum] using mul_nonneg hc (h n)
    | succ n ih =>
      --> ih : Mom fun ω => c * W ω * (∑ r, sg (ω u r) * sg (ω v r)) ^ n
      --> ⊢ Mom fun ω => c * W ω * (∑ r, sg (ω u r) * sg (ω v r)) ^ (n + 1)
      convert Mom.sum univ fun k => (ih.var u k).var v k using 2
      --> x✝ : T → Fin 4 → F2
      --> ⊢ c * W x✝ * (∑ r, sg (x✝ u r) * sg (x✝ v r)) ^ (n + 1) = ∑ i, c * W x✝ * (∑ r, sg (x✝ u r) * sg (x✝ v r)) ^ n * hadV i (x✝ u) * hadV i (x✝ v)
      simp only [pow_succ, mul_assoc, ← mul_sum]; congr 3
      --> ⊢ ∑ r, sg (x✝ u r) * sg (x✝ v r) = ∑ i, hadV i (x✝ u) * hadV i (x✝ v)
      simp [hadV, hadM, Fin.sum_univ_four]; ring
  have a : 0 ≤ 1 - 5 / 3 * t ^ 2 := by nlinarith
  have b : 0 ≤ 1 / 2 - 2 / 3 * t ^ 2 := by nlinarith
  convert Mom.sum univ fun i => @k (![(1 - t ^ 2) ^ 2, t * (1 - 5 / 3 * t ^ 2), t ^ 2 * (1 / 2 - 2 / 3 * t ^ 2), t ^ 3 / 6, t ^ 4 / 24] i)
    (by fin_cases i <;> dsimp <;> positivity) i using 2 with ω
  --> ω : T → Fin 4 → F2
  --> ⊢ … = ∑ i, ![(1 - t ^ 2) ^ 2, t * (1 - 5 / 3 * t ^ 2), t ^ 2 * (1 / 2 - 2 / 3 * t ^ 2), t ^ 3 / 6, t ^ 4 / 24] i * W ω * (∑ r, sg (ω u r) * sg (ω v r)) ^ ↑i
  simp only [← sg_add, Fin.sum_univ_four, Fin.prod_univ_four, Fin.sum_univ_five]
  have (r : Fin 4) := sg_cases (ω u r + ω v r)
  --> this : ∀ (r : Fin 4), sg (ω u r + ω v r) = 1 ∨ sg (ω u r + ω v r) = -1  ⊢ (long)
  rcases this 0 with a | a <;> rcases this 1 with b | b <;> rcases this 2 with c | c <;> rcases this 3 with d | d <;>
    rw [a, b, c, d] <;> dsimp <;> ring

lemma mom_pin (a : T) : Mom fun ω => ∏ r, (1 + sg (ω a r)) := fun n => by
  --> ⊢ 0 ≤ ∑ ω, (fun ω => ∏ r, (1 + sg (ω a r))) ω * ∏ p, hadV p.2 (ω p.1) ^ n p
  have e {n : ℕ} (f : (Fin (n + 1) → F2) → ℝ) : ∑ s, f s = ∑ s, f (Matrix.vecCons 0 s) + ∑ s, f (Matrix.vecCons 1 s) := by
    rw [← (Fin.consEquiv _).sum_comp, Fintype.sum_prod_type]; /-> ⊢ ∑ x, ∑ y, f ((Fin.consEquiv fun i => F2) (x, y)) = ∑ s, f (Matrix.vecCons 0 s) + ∑ s, f (Matrix.vecCons 1 s) -/ exact Fin.sum_univ_two _
  have (v : T) : 0 ≤ ∑ s : Fin 4 → F2, (if v = a then ∏ r, (1 + sg (s r)) else 1) * ∏ k, hadV k s ^ n (v, k) := by
    simp only [e, Fintype.sum_unique, Fin.prod_univ_four, hadV, hadM, Fin.sum_univ_four, Matrix.cons_val, sg_zero, sg_one]
    have (k : Fin 4) := neg_one_pow_eq_or ℝ (n (v, k))
    --> this : ∀ (k : Fin 4), (-1) ^ n (v, k) = 1 ∨ (-1) ^ n (v, k) = -1  ⊢ (long)
    norm_num only
    simp only [neg_pow (2 : ℝ), one_pow]
    split_ifs <;> rcases this 0 with a | a <;> rcases this 1 with b | b <;> rcases this 2 with c | c <;> rcases this 3 with d | d <;>
      rw [a, b, c, d] <;> ring_nf <;> positivity
  refine (prod_nonneg (s := univ) fun v _ => this v).trans_eq ?_
  --> ⊢ ∏ i, ∑ s, (if i = a then ∏ r, (1 + sg (s r)) else 1) * ∏ k, hadV k s ^ n (i, k) = …
  simp only [Fintype.prod_sum, prod_mul_distrib, Fintype.prod_ite_eq', Fintype.prod_prod_type]

theorem ghs (s : Finset ι) (u v : ι → T) {t : ι → ℝ} (h0 : ∀ i, 0 ≤ t i) (h1 : ∀ i, t i ≤ 1 / 3) {w}
    (hw : w = fun σ => ∏ i ∈ s, (1 + t i * ch (dl (u i) + dl (v i)) σ)) (a b c d : T) :
    Ex w (dl a + dl b + dl c + dl d) + 2 * Ex w (dl a + dl b) * Ex w (dl a + dl c) * Ex w (dl a + dl d) ≤
      Ex w (dl a + dl b) * Ex w (dl c + dl d) + Ex w (dl a + dl c) * Ex w (dl b + dl d) + Ex w (dl a + dl d) * Ex w (dl b + dl c) := by
  have m : Mom fun ω => ∏ r, (1 + 1 * ch (dl a) (ω · r)) * w (ω · r) := by
    subst hw
    --> ⊢ Mom fun ω => ∏ r, (1 + 1 * ch (dl a) fun x => ω x r) * (fun σ => ∏ i ∈ s, (1 + t i * ch (dl (u i) + dl (v i)) σ)) fun x => ω x r
    induction s using Finset.cons_induction with
    --> ⊢ Mom fun ω => ∏ r, (1 + 1 * ch (dl a) fun x => ω x r) * (fun σ => ∏ i ∈ ∅, …) fun x => ω x r
    | empty => simpa using mom_pin a
    | cons i s _ ih =>
      --> i : ι;  h✝ : i ∉ s
      --> ih : Mom fun ω => ∏ r, (1 + 1 * ch (dl a) fun x => ω x r) * (fun σ => ∏ i ∈ s, (1 + t i * ch (dl (u i) + dl (v i)) σ)) fun x => ω x r
      --> ⊢ Mom fun ω => ∏ r, (1 + 1 * ch (dl a) fun x => ω x r) * (fun σ => ∏ i ∈ cons i s h✝, …) fun x => ω x r
      convert ih.edge (u i) (v i) (h0 i) (h1 i) using 2
      --> x✝ : T → Fin 4 → F2
      --> ⊢ (∏ r, (1 + 1 * ch (dl a) fun x => x✝ x r) * … fun x => x✝ x r) = (∏ r, (1 + t i * (sg (x✝ (u i) r) * sg (x✝ (v i) r)))) * ∏ r, (1 + 1 * ch (dl a) fun x => x✝ x r) * (fun σ => ∏ i ∈ s, (1 + t i * ch (dl (u i) + dl (v i)) σ)) fun x => x✝ x r
      simp only [prod_cons, prod_mul_distrib, ch_add, ch_dl]; /-> ⊢ (∏ x, (1 + 1 * sg (x✝ a x))) * ((∏ x, (1 + t i * (sg (x✝ (u i) x) * sg (x✝ (v i) x)))) * ∏ x, ∏ x_1 ∈ s, (1 + t x_1 * (sg (x✝ (u x_1) x) * sg (x✝ (v x_1) x)))) = (∏ x, (1 + t i * (sg (x✝ (u i) x) * sg (x✝ (v i) x)))) * ((∏ x, (1 + 1 * sg (x✝ a x))) * ∏ x, ∏ x_1 ∈ s, (1 + t x_1 * (sg (x✝ (u x_1) x) * sg (x✝ (v x_1) x)))) -/ ring
  have f : Ferro w := hw ▸ ferro_prod s u v h0 fun i => by linarith [h1 i]
  have : 0 ≤ ∑ k, ∑ j, ∑ i, hadM 1 i * hadM 2 j * hadM 3 k / 8 * ∏ r, Z (fun σ => (1 + 1 * ch (dl a) σ) * w σ)
      ((if r = i then dl b else 0) + (if r = j then dl c else 0) + if r = k then dl d else 0) := by
    refine (((m.var b 1).var c 2).var d 3 0).trans_eq ?_
    --> ⊢ ∑ ω, (fun ω => (∏ r, (1 + 1 * ch (dl a) fun x => ω x r) * w fun x => ω x r) * hadV 1 (ω b) * hadV 2 (ω c) * hadV 3 (ω d)) ω * ∏ p, hadV p.2 (ω p.1) ^ 0 p = …
    simp only [Pi.zero_apply, pow_zero, prod_const_one, mul_one, hadV, mul_sum, Z, Fintype.prod_sum]
    --> ⊢ ∑ x, ∑ i, (∑ i, (∑ i, (∏ r, (1 + 1 * ch (dl a) fun x_1 => x x_1 r) * w fun x_1 => x x_1 r) * (hadM 1 i / 2 * sg (x b i))) * (hadM 2 i / 2 * sg (x c i))) * (hadM 3 i / 2 * sg (x d i)) = ∑ x, ∑ x_1, ∑ x_2, ∑ i, hadM 1 x_2 * hadM 2 x_1 * hadM 3 x / 8 * ∏ i_1, (1 + 1 * ch (dl a) (i i_1)) * w (i i_1) * ch (((if i_1 = x_2 then dl b else 0) + if i_1 = x_1 then dl c else 0) + if i_1 = x then dl d else 0) (i i_1)
    simp only [sum_mul]
    --> ⊢ ∑ x, ∑ x_1, ∑ x_2, ∑ i, (∏ r, (1 + 1 * ch (dl a) fun x_3 => x x_3 r) * w fun x_3 => x x_3 r) * (hadM 1 i / 2 * sg (x b i)) * (hadM 2 x_2 / 2 * sg (x c x_2)) * (hadM 3 x_1 / 2 * sg (x d x_1)) = …
    iterate 3 rw [sum_comm]; refine sum_congr rfl fun _ _ => ?_
    --> x✝⁵ : Fin 4;  x✝⁴ : x✝⁵ ∈ univ;  x✝³ : Fin 4;  x✝² : x✝³ ∈ univ;  x✝¹ : Fin 4;  x✝ : x✝¹ ∈ univ
    --> ⊢ ∑ x, (∏ r, (1 + 1 * ch (dl a) fun x_1 => x x_1 r) * w fun x_1 => x x_1 r) * (hadM 1 x✝¹ / 2 * sg (x b x✝¹)) * (hadM 2 x✝³ / 2 * sg (x c x✝³)) * (hadM 3 x✝⁵ / 2 * sg (x d x✝⁵)) = ∑ i, hadM 1 x✝¹ * hadM 2 x✝³ * hadM 3 x✝⁵ / 8 * ∏ i_1, … * ch (((if i_1 = x✝¹ then dl b else 0) + if i_1 = x✝³ then dl c else 0) + if i_1 = x✝⁵ then dl d else 0) (i i_1)
    refine Fintype.sum_equiv ⟨fun ω r v => ω v r, fun ω r v => ω v r, fun _ => rfl, fun _ => rfl⟩ _ _ fun ω => ?_
    --> ω : T → Fin 4 → F2  ⊢ (long)
    simp only [prod_mul_distrib, ch_add, apply_ite ch, ite_apply, ch_zero, Fintype.prod_ite_eq', ch_dl, Equiv.coe_fn_mk]
    --> ⊢ ((∏ x, (1 + 1 * sg (ω a x))) * ∏ x, w fun x_1 => ω x_1 x) * (hadM 1 x✝¹ / 2 * sg (ω b x✝¹)) * (hadM 2 x✝³ / 2 * sg (ω c x✝³)) * (hadM 3 x✝⁵ / 2 * sg (ω d x✝⁵)) = … * (((∏ x, (1 + 1 * sg (ω a x))) * ∏ x, w fun x_1 => ω x_1 x) * (sg (ω b x✝¹) * sg (ω c x✝³) * sg (ω d x✝⁵)))
    ring
  have o1 (a : T) : Z w (dl a) = 0 := f.odd (by simp [dl])
  have o3 (a b c : T) : Z w (dl a + dl b + dl c) = 0 := f.odd (by simp [dl])
  simp only [Z_mul, add_comm _ (dl a)] at this
  --> this : 0 ≤ ∑ x, ∑ x_1, ∑ x_2, hadM 1 x_2 * hadM 2 x_1 * hadM 3 x / 8 * ∏ x_3, (Z w (((if x_3 = x_2 then dl b else 0) + if x_3 = x_1 then dl c else 0) + if x_3 = x then dl d else 0) + 1 * Z w (dl a + (((if x_3 = x_2 then dl b else 0) + if x_3 = x_1 then dl c else 0) + if x_3 = x then dl d else 0)))
  simp [Fin.sum_univ_four, Fin.prod_univ_four, hadM, ← add_assoc, o1, o3] at this
  have p := f.pos
  --> p : 0 < Z w 0
  simp only [Ex]; field_simp
  --> ⊢ Z w (dl a + dl b + dl c + dl d) * Z w 0 ^ 2 + 2 * Z w (dl a + dl b) * Z w (dl a + dl c) * Z w (dl a + dl d) ≤ Z w 0 * (Z w (dl a + dl b) * Z w (dl c + dl d) + Z w (dl a + dl c) * Z w (dl b + dl d) + Z w (dl a + dl d) * Z w (dl b + dl c))
  exact le_of_mul_le_mul_left (by linarith) p

end
end Is

end

section -- Is.Row



/-! The polynomial inequalities, their intervals and their planes. -/
namespace Is
open Finset Numerics
noncomputable section
set_option maxHeartbeats 300000

variable (S : St) (h : Facts) {a b d m n r s t y : ℕ} {iv : ℕ → ℕ} {x z : ℝ}

lemma all_ok {p} (hn : n ≤ 64) (H : lAll n y p = 0) (l : ℕ → ℕ) (hl : ∀ i, l i ≤ i) :
    ∃ P, lLeaf y P = 0 ∧ P / 64 ^ n = p ∧ ∀ i < n, P / 64 ^ i % 64 = l i := by
  induction n generalizing p with
  --> hn : 0 ≤ 64;  H : lAll 0 y p = 0
  --> ⊢ ∃ P, lLeaf y P = 0 ∧ P / 64 ^ 0 = p ∧ ∀ i < 0, P / 64 ^ i % 64 = l i
  | zero => rw [lAll, if_pos rfl] at H; /-> H : lLeaf y p = 0 -/ exact ⟨p, H, by simp⟩
  | succ n ih =>
    --> ih : ∀ {p : ℕ}, n ≤ 64 → lAll n y p = 0 → ∃ P, lLeaf y P = 0 ∧ P / 64 ^ n = p ∧ ∀ i < n, P / 64 ^ i % 64 = l i
    --> hn : n + 1 ≤ 64;  H : lAll (n + 1) y p = 0
    --> ⊢ ∃ P, lLeaf y P = 0 ∧ P / 64 ^ (n + 1) = p ∧ ∀ i < n + 1, P / 64 ^ i % 64 = l i
    rw [lAll, if_neg n.succ_ne_zero, sum_eq_zero_iff] at H
    --> H : ∀ i ∈ range (n + 1), lAll (n + 1 - 1) y (i + p * 64) = 0
    have := hl n
    --> this : l n ≤ n
    obtain ⟨P, a, b, c⟩ := ih (by omega) (H (l n) (mem_range.2 (by omega)))
    --> P : ℕ;  a : lLeaf y P = 0;  b : P / 64 ^ n = l n + p * 64;  c : ∀ i < n, P / 64 ^ i % 64 = l i
    refine ⟨P, a, ?_, Nat.forall_lt_succ_right.2 ⟨c, by omega⟩⟩
    --> ⊢ P / 64 ^ (n + 1) = p
    rw [pow_succ, ← Nat.div_div_eq_div_mul]; /-> ⊢ P / 64 ^ n / 64 = p -/ omega

include h in
theorem lib_ok (hy : y < lCount) {L D w} (hw : w = cw (tt ·) L D) (π : ℕ → TS L) : 0 ≤ ∑ k ∈ range (lN y 1), (lT y k 3 - 4) *
    (Ex w (lin (fun i => dl (π i)) (lT y k 0)) * Ex w (lin (fun i => dl (π i)) (lT y k 1)) * Ex w (lin (fun i => dl (π i)) (lT y k 2))) := by
  have f : Ferro w := hw ▸ (nice h).good.cw
  obtain rfl | ⟨a, b, c⟩ := h.2.2.2.2.2.1 y hy
  --> hy : 0 < lCount
  --> ⊢ 0 ≤ ∑ k ∈ range (lN 0 1), (↑(lT 0 k 3) - 4) * (Ex w (lin (fun i => dl (π i)) (lT 0 k 0)) * Ex w (lin (fun i => dl (π i)) (lT 0 k 1)) * Ex w (lin (fun i => dl (π i)) (lT 0 k 2)))
  · have e := h.2.2.2.2.1
    --> e : lN 0 1 = 5 ∧ ∀ k < 5, ∀ f < 4, if f = 1 then lT 0 k f = 13715 / 16 ^ k % 16 else lT 0 k f = (if f = 0 then 1034853 else if f = 2 then 9 else 218450) / 16 ^ k % 16
    simp only [Nat.forall_lt_succ_right] at e
    simp at e
    --> e : lN 0 1 = 5 ∧ ((((((lT 0 0 0 = 5 ∧ lT 0 0 1 = 3) ∧ lT 0 0 2 = 9) ∧ lT 0 0 3 = 2) ∧ ((lT 0 1 0 = 6 ∧ lT 0 1 1 = 9) ∧ lT 0 1 2 = 0) ∧ lT 0 1 3 = 5) ∧ ((lT 0 2 0 = 10 ∧ lT 0 2 1 = 5) ∧ lT 0 2 2 = 0) ∧ lT 0 2 3 = 5) ∧ ((lT 0 3 0 = 12 ∧ lT 0 3 1 = 3) ∧ lT 0 3 2 = 0) ∧ lT 0 3 3 = 5) ∧ ((lT 0 4 0 = 15 ∧ lT 0 4 1 = 0) ∧ lT 0 4 2 = 0) ∧ lT 0 4 3 = 3
    simp only [e, sum_range_succ, sum_range_zero]
    have (a : ℕ) (k : a < 16) := lin_range (fun i => dl (π i)) (n := 4) fun _ => bt_lt k
    --> this : ∀ a < 16, lin (fun i => dl (π i)) a = ∑ v ∈ range 4, bt a v • dl (π v)  ⊢ (long)
    simp +decide [this, sum_range_succ, bt, f.ex00]
    --> ⊢ 0 ≤ (2 - 4) * (Ex w (dl (π 0) + dl (π 2)) * Ex w (dl (π 0) + dl (π 1)) * Ex w (dl (π 0) + dl (π 3))) + (5 - 4) * (Ex w (dl (π 1) + dl (π 2)) * Ex w (dl (π 0) + dl (π 3))) + (5 - 4) * (Ex w (dl (π 1) + dl (π 3)) * Ex w (dl (π 0) + dl (π 2))) + (5 - 4) * (Ex w (dl (π 2) + dl (π 3)) * Ex w (dl (π 0) + dl (π 1))) + (3 - 4) * Ex w (dl (π 0) + dl (π 1) + dl (π 2) + dl (π 3))
    linarith [ghs _ _ _ (fun e : TS L × Fin 3 => ((nice h).pos e.2).le) (fun e => (nice h e.2).2) hw (π 0) (π 1) (π 2) (π 3)]
  --> a : lN y 0 ≤ 64;  b : lAll (lN y 0) y 0 = 0
  --> c : ∀ k < lN y 1, lT y k 1 < two (lN y 0) ∧ lT y k 0 = xr (two (lN y 0) - 1) (lT y k 1) ∧ lT y k 2 = 0
  refine (f.switchE (lin (fun i => dl (π i)) (two (lN y 0) - 1)) _ (lT y · 3 - 4) (fun k => lin (fun i => dl (π i)) (lT y k 1))
    fun φ hφ e => ?_).trans_eq (sum_congr rfl fun k hk => by simp [(c k (mem_range.1 hk)).2, f.ex00, mul_comm])
  --> φ : (TS L → F2) →+ TS L → F2;  hφ : Merge φ;  e : φ (lin (fun i => dl (π i)) (two (lN y 0) - 1)) = 0
  --> ⊢ 0 ≤ ∑ i ∈ range (lN y 1), if φ (lin (fun i => dl (π i)) (lT y i 1)) = 0 then ↑(lT y i 3) - 4 else 0
  choose ρ hρ using fun i => hφ (π i)
  --> ρ : ℕ → TS L;  hρ : ∀ (i : ℕ), φ (dl (π i)) = dl (ρ i)
  obtain ⟨P, b, -, p⟩ := all_ok a b (fun i => sInf {j | ρ j = ρ i}) fun i => Nat.sInf_le rfl
  --> P : ℕ;  b : lLeaf y P = 0;  p : ∀ i < lN y 0, P / 64 ^ i % 64 = sInf {j | ρ j = ρ i}
  have k {m} (hm : m < two (lN y 0)) : φ (lin (fun i => dl (π i)) m) = 0 ↔ loc P m = 0 := by
    have k {M : Type} [AddCommGroup M] [Module F2 M] (u : ℕ → M) : lin u (loc P m) = lin (fun i => u (sInf {j | ρ j = ρ i})) m := by
      simp +contextual only [lin_loc, lin_range _ fun _ => bt_lt hm]
      --> ⊢ ∑ v ∈ range (lN y 0), bt m v • u (P / 64 ^ v % 64) = ∑ v ∈ range (lN y 0), bt m v • u (sInf {j | ρ j = ρ v})
      exact sum_congr rfl fun i hi => by rw [p i (mem_range.1 hi)]
    simp only [lin_map, hρ]
    --> ⊢ lin (fun v => dl (ρ v)) m = 0 ↔ loc P m = 0
    refine ⟨fun e => Nat.zero_of_testBit_eq_false fun v => ?_, fun e => ?_⟩
    --> e : lin (fun v => dl (ρ v)) m = 0;  v : ℕ  ⊢ (loc P m).testBit v = false
    · have : bt (loc P m) v = 0 := by
        rw [← lin_ite, k]
        --> ⊢ lin (fun i => if sInf {j | ρ j = ρ i} = v then 1 else 0) m = 0
        simpa [lin, sum_dotProduct, dl] using congrArg (· ⬝ᵥ fun x => if sInf {j | ρ j = x} = v then 1 else 0) e
      simpa [bt] using this
    --> e : loc P m = 0  ⊢ lin (fun v => dl (ρ v)) m = 0
    · have (i : ℕ) : ρ (sInf {j | ρ j = ρ i}) = ρ i := Nat.sInf_mem (s := {j | ρ j = ρ i}) ⟨i, rfl⟩
      simpa [e, this] using (k fun i => dl (ρ i)).symm
  rw [lLeaf, if_pos ((k (by simp [two])).1 e), Nat.sub_eq_zero_iff_le] at b
  --> b : 4 * lN y 1 ≤ ∑ k ∈ range (lN y 1), if loc P (lT y k 1) = 0 then lT y k 3 else 4
  rw [← Nat.cast_le (α := ℝ)] at b
  --> b : ↑(4 * lN y 1) ≤ ↑(∑ k ∈ range (lN y 1), if loc P (lT y k 1) = 0 then lT y k 3 else 4)
  push_cast at b
  --> b : 4 * ↑(lN y 1) ≤ ∑ x ∈ range (lN y 1), if loc P (lT y x 1) = 0 then ↑(lT y x 3) else 4
  refine (sub_nonneg.2 b).trans_eq (sub_eq_of_eq_add ?_)
  --> ⊢ (∑ x ∈ range (lN y 1), if loc P (lT y x 1) = 0 then ↑(lT y x 3) else 4) = (∑ i ∈ range (lN y 1), …) + 4 * ↑(lN y 1)
  rw [show (4 * lN y 1 : ℝ) = ∑ k ∈ range (lN y 1), 4 by simp [mul_comm], ← sum_add_distrib]
  --> ⊢ … = ∑ x ∈ range (lN y 1), ((if φ (lin (fun i => dl (π i)) (lT y x 1)) = 0 then ↑(lT y x 3) - 4 else 0) + 4)
  refine sum_congr rfl fun i hi => ?_
  --> i : ℕ;  hi : i ∈ range (lN y 1)
  --> ⊢ (if loc P (lT y i 1) = 0 then ↑(lT y i 3) else 4) = (if φ (lin (fun i => dl (π i)) (lT y i 1)) = 0 then ↑(lT y i 3) - 4 else 0) + 4
  simp only [k (c i (mem_range.1 hi)).1]; /-> ⊢ (if loc P (lT y i 1) = 0 then ↑(lT y i 3) else 4) = (if loc P (lT y i 1) = 0 then ↑(lT y i 3) - 4 else 0) + 4 -/ split_ifs <;> simp

def tval (m t : ℕ) : ℝ := ((t / 1152921504606846976 : ℕ) - 4) * (xn S m (fac t 0) * xn S m (fac t 1) * xn S m (fac t 2))

include h in
theorem row_ok (H : rowOk m r = 0) : 0 ≤ ∑ k ∈ range (rLen r), tval S m (tm (rO r + k)) := by
  zeros [rowOk] at H
  let A (f k) := chn (dS m) (loc (rP r) (lT (rT r) k f))
  refine (S.poly (DD (dS m) (gN (dS m) 0)) _ (lT (rT r) · 3 - 4) (A 0) (A 1) (A 2) (bt (nA (rN r)) 8)
    (fun k hk => ?_) fun L w π e => ?_).trans_eq (sum_congr rfl fun k hk => ?_)
  --> k : ℕ;  hk : k ∈ range (rLen r)
  --> ⊢ ZMod.val ((A 0 k) none) + ZMod.val ((A 1 k) none) + ZMod.val ((A 2 k) none) = ZMod.val (bt (nA (rN r)) 8)
  · simpa [A, chn_none, bt_val, sum_range_succ] using (H.1.2 k (mem_range.1 hk)).2.2.2.1
  --> L : ℕ;  w : (TS L → F2) → ℝ;  π : Vx → TS L;  e : w = cw (fun x => tt ↑x) L (DD (dS m) (gN (dS m) 0))
  --> ⊢ 0 ≤ ∑ i ∈ range (rLen r), (↑(lT (rT r) i 3) - 4) * (Ex w ((push π) (A 0 i)) * Ex w ((push π) (A 1 i)) * Ex w ((push π) (A 2 i)))
  · simpa only [A, lin_loc, lin_map, push_sv, rLen] using lib_ok h H.1.1.1 e _
  --> k : ℕ;  hk : k ∈ range (rLen r)
  --> ⊢ (↑(lT (rT r) k 3) - 4) * (State.x S (DD (dS m) (gN (dS m) 0)) (A 0 k) * State.x S (DD (dS m) (gN (dS m) 0)) (A 1 k) * State.x S (DD (dS m) (gN (dS m) 0)) (A 2 k)) = tval S m (tm (rO r + k))
  obtain ⟨a, b, -⟩ := H.1.2 k (mem_range.1 hk)
  --> a : ∀ i < 3, isNode m (fac (tm (rO r + k)) i) (loc (rP r) (lT (rT r) k i)) = 0
  --> b : tm (rO r + k) / 1152921504606846976 = lT (rT r) k 3
  simp [tval, b, fun f hf => (node_ok S h (a f hf)).2, xx, A]

lemma Bd.mul (p : Bd d a x) (q : Bd d b (𝔹 * z)) : Bd d (mulr a b d) (x * z) := by
  have e : a * b = a * (b / 1048576) * 1048576 + a * (b % 1048576) := by rw [mul_assoc, ← mul_add, Nat.div_add_mod']
  refine ⟨mul_nonneg p.1 (by linarith [q.1]), ?_⟩
  --> ⊢ if d = 0 then ↑(mulr a b d) ≤ x * z else x * z ≤ ↑(mulr a b d)
  unfold Bd at p q
  --> p : 0 ≤ x ∧ if d = 0 then ↑a ≤ x else x ≤ ↑a
  --> q : 0 ≤ 68719476736 * z ∧ if d = 0 then ↑b ≤ 68719476736 * z else 68719476736 * z ≤ ↑b
  split_ifs at p q ⊢
  --> h✝ : d = 0;  p : 0 ≤ x ∧ ↑a ≤ x;  q : 0 ≤ 68719476736 * z ∧ ↑b ≤ 68719476736 * z
  --> ⊢ ↑(mulr a b d) ≤ x * z
  · have : mulr a b d * 𝔹 ≤ a * b := by unfold mulr; /-> ⊢ (a * (b / 1048576) + (a * (b % 1048576) + d * 68719476735) / 1048576) / 65536 * 68719476736 ≤ a * b -/ omega
    rify at this; /-> this : ↑(mulr a b d) * 68719476736 ≤ ↑a * ↑b -/ linarith [mul_le_mul p.2 q.2 b.cast_nonneg p.1]
  --> h✝ : ¬d = 0;  p : 0 ≤ x ∧ x ≤ ↑a;  q : 0 ≤ 68719476736 * z ∧ 68719476736 * z ≤ ↑b
  --> ⊢ x * z ≤ ↑(mulr a b d)
  · have : a * b ≤ mulr a b d * 𝔹 := by unfold mulr; /-> ⊢ a * b ≤ (a * (b / 1048576) + (a * (b % 1048576) + d * 68719476735) / 1048576) / 65536 * 68719476736 -/ omega
    rify at this; /-> this : ↑a * ↑b ≤ ↑(mulr a b d) * 68719476736 -/ linarith [mul_le_mul p.2 q.2 q.1 a.cast_nonneg]
lemma bd_self (d a : ℕ) : Bd d a a := by simp [Bd]
lemma bd_div (d a : ℕ) : Bd d a (𝔹 * (a / 𝔹)) := by convert bd_self d a using 1; /-> ⊢ 68719476736 * (↑a / 68719476736) = ↑a -/ ring
lemma Bd.sgn (p : Bd ((s + d) % 2) a x) (q : Bd d b (𝔹 * z)) (hs : s < 2) (hd : d < 2) :
    x * ((2 * s - 1) * (z - b / 𝔹)) ≤ a * ((2 * s - 1) * (z - b / 𝔹)) := by
  interval_cases s <;> interval_cases d <;> simp [Bd] at p q <;> push_cast <;> nlinarith [p.2, q.2]

def itF (iv : ℕ → ℕ) (t s : ℕ) : ℕ := if t / 4611686018427387904 = s then (if s = 1 then t / 1152921504606846976 - 4 else
  4 - t / 1152921504606846976) * mulr (iv (2 * fac t 2 + s)) (mulr (iv (2 * fac t 1 + s)) (iv (2 * fac t 0 + s)) s) s else 0

lemma it_ok (ht : t / 1152921504606846976 < 8) (a : Iv S m iv (fac t 0)) (b : Iv S m iv (fac t 1)) (c : Iv S m iv (fac t 2)) :
    𝔹 * tval S m t ≤ itF iv t 1 - itF iv t 0 := by
  have (d : ℕ) (k : d < 2) := (c d k).mul (mul_assoc (𝔹 : ℝ) _ _ ▸ (b d k).mul (a d k))
  --> this : ∀ d < 2, Bd d (mulr (iv (2 * fac t 2 + d)) (mulr (iv (2 * fac t 1 + d)) (iv (2 * fac t 0 + d)) d) d) (68719476736 * xn S m (fac t 2) * (xn S m (fac t 1) * xn S m (fac t 0)))
  have u := (this 0 two_pos).2; have v := (this 1 one_lt_two).2
  --> u : if 0 = 0 then ↑(mulr (iv (2 * fac t 2 + 0)) (mulr (iv (2 * fac t 1 + 0)) (iv (2 * fac t 0 + 0)) 0) 0) ≤ 68719476736 * xn S m (fac t 2) * (xn S m (fac t 1) * xn S m (fac t 0)) else 68719476736 * xn S m (fac t 2) * (xn S m (fac t 1) * xn S m (fac t 0)) ≤ ↑(mulr (iv (2 * fac t 2 + 0)) (mulr (iv (2 * fac t 1 + 0)) (iv (2 * fac t 0 + 0)) 0) 0)
  --> v : if 1 = 0 then ↑(mulr (iv (2 * fac t 2 + 1)) (mulr (iv (2 * fac t 1 + 1)) (iv (2 * fac t 0 + 1)) 1) 1) ≤ 68719476736 * xn S m (fac t 2) * (xn S m (fac t 1) * xn S m (fac t 0)) else 68719476736 * xn S m (fac t 2) * (xn S m (fac t 1) * xn S m (fac t 0)) ≤ ↑(mulr (iv (2 * fac t 2 + 1)) (mulr (iv (2 * fac t 1 + 1)) (iv (2 * fac t 0 + 1)) 1) 1)
  simp at u v
  --> u : ↑(mulr (iv (2 * fac t 2)) (mulr (iv (2 * fac t 1)) (iv (2 * fac t 0)) 0) 0) ≤ …
  --> v : 68719476736 * xn S m (fac t 2) * (xn S m (fac t 1) * xn S m (fac t 0)) ≤ ↑(mulr (iv (2 * fac t 2 + 1)) (mulr (iv (2 * fac t 1 + 1)) (iv (2 * fac t 0 + 1)) 1) 1)
  obtain ⟨p, q⟩ | ⟨p, q⟩ : t / 4611686018427387904 = 0 ∧ t / 1152921504606846976 ≤ 4 ∨ t / 4611686018427387904 = 1 ∧ 4 ≤ t / 1152921504606846976 := by omega
  all_goals simp [itF, p, Nat.cast_sub q, tval]; have := sub_nonneg.2 ((Nat.cast_le (α := ℝ)).2 q); push_cast at this
  --> this : 0 ≤ 4 - ↑(t / 1152921504606846976)
  --> ⊢ 68719476736 * ((↑(t / 1152921504606846976) - 4) * (xn S m (fac t 0) * xn S m (fac t 1) * xn S m (fac t 2))) ≤ -((4 - ↑(t / 1152921504606846976)) * ↑(mulr (iv (2 * fac t 2)) (mulr (iv (2 * fac t 1)) (iv (2 * fac t 0)) 0) 0))
  · linarith [mul_le_mul_of_nonneg_left u this]
  --> p : t / 4611686018427387904 = 1;  q : 4 ≤ t / 1152921504606846976
  --> this : 0 ≤ ↑(t / 1152921504606846976) - 4
  --> ⊢ 68719476736 * ((↑(t / 1152921504606846976) - 4) * (xn S m (fac t 0) * xn S m (fac t 1) * xn S m (fac t 2))) ≤ (↑(t / 1152921504606846976) - 4) * ↑(mulr (iv (2 * fac t 2 + 1)) (mulr (iv (2 * fac t 1 + 1)) (iv (2 * fac t 0 + 1)) 1) 1)
  · linarith [mul_le_mul_of_nonneg_left v this]

include h in
theorem iv_ok (hs : s < 2) (hn : n < 1048576) (R : rowOk m r = 0) (hl : 0 < rLen r - 1) (ih : ∀ k < n, Iv S m iv k)
    (a : ∀ k < rLen r - 1, max (fac (tm (rO r + k)) 0) (max (fac (tm (rO r + k)) 1) (fac (tm (rO r + k)) 2)) < n)
    (b : tm (rO r + (rLen r - 1)) = n + (5 - 2 * s) * 1152921504606846976) : Bd s (∑ k ∈ range (rLen r - 1), itF iv (tm (rO r + k)) s -
      ∑ k ∈ range (rLen r - 1), itF iv (tm (rO r + k)) (1 - s)) (𝔹 * (xn S m n * xn S m 0 * xn S m 0)) := by
  have c := row_ok S h R
  --> c : 0 ≤ ∑ k ∈ range (rLen r), tval S m (tm (rO r + k))
  zeros [rowOk] at R
  simp only [max_lt_iff] at a
  --> a : ∀ k < rLen r - 1, fac (tm (rO r + k)) 0 < n ∧ fac (tm (rO r + k)) 1 < n ∧ fac (tm (rO r + k)) 2 < n
  have d := sum_le_sum fun k (hk : k ∈ range (rLen r - 1)) => by
    --> k : ℕ;  hk : k ∈ range (rLen r - 1)  ⊢ ?m.169 k ≤ ?m.170 k
    rw [mem_range] at hk
    --> hk : k < rLen r - 1
    obtain ⟨-, p, q, -⟩ := R.1.2 k (by omega)
    --> p : tm (rO r + k) / 1152921504606846976 = lT (rT r) k 3;  q : lT (rT r) k 3 < 8
    exact it_ok S (p.trans_lt q) (ih _ (a k hk).1) (ih _ (a k hk).2.1) (ih _ (a k hk).2.2)
  --> d : ∑ i ∈ range (rLen r - 1), 68719476736 * tval S m (tm (rO r + i)) ≤ ∑ i ∈ range (rLen r - 1), (↑(itF iv (tm (rO r + i)) 1) - ↑(itF iv (tm (rO r + i)) 0))
  have e (t : ℕ) (b : t = n + (5 - 2 * s) * 1152921504606846976) : t / 1152921504606846976 = 5 - 2 * s ∧ fac t 0 = n ∧ fac t 1 = 0 ∧ fac t 2 = 0 := by
    simp [fac]; /-> ⊢ t / 1152921504606846976 = 5 - 2 * s ∧ t % 1048576 = n ∧ t / 1048576 % 1048576 = 0 ∧ t / 1099511627776 % 1048576 = 0 -/ omega
  rw [show rLen r = rLen r - 1 + 1 by omega, sum_range_succ, tval] at c
  --> c : 0 ≤ ∑ x ∈ range (rLen r - 1), tval S m (tm (rO r + x)) + (↑(tm (rO r + (rLen r - 1)) / 1152921504606846976) - 4) * (xn S m (fac (tm (rO r + (rLen r - 1))) 0) * xn S m (fac (tm (rO r + (rLen r - 1))) 1) * xn S m (fac (tm (rO r + (rLen r - 1))) 2))
  simp only [e _ b] at c
  --> c : 0 ≤ ∑ x ∈ range (rLen r - 1), tval S m (tm (rO r + x)) + (↑(5 - 2 * s) - 4) * (xn S m n * xn S m 0 * xn S m 0)
  have (n : ℕ) : 0 ≤ xn S m n := S.x0 ..
  have := mul_nonneg (mul_nonneg (this n) (this 0)) (this 0)
  --> this : 0 ≤ xn S m n * xn S m 0 * xn S m 0
  have k (a b : ℕ) : ((a - b : ℕ) : ℝ) = max (a - b : ℝ) 0 := by rcases le_total a b with k | k <;> simp [k]
  rw [sum_sub_distrib, ← mul_sum] at d
  --> d : 68719476736 * ∑ i ∈ range (rLen r - 1), tval S m (tm (rO r + i)) ≤ ∑ x ∈ range (rLen r - 1), ↑(itF iv (tm (rO r + x)) 1) - ∑ x ∈ range (rLen r - 1), ↑(itF iv (tm (rO r + x)) 0)
  interval_cases s <;> norm_num [Bd, this, k] at c ⊢ <;> (try left) <;> linarith

def conF (iv : ℕ → ℕ) (flag : ℕ → ℕ → ℕ → ℕ) (y w e : ℕ) : ℕ := if y = 0 then 0 else
  let t := term w; let f := flag (w / 256) (w / 4 % 64) t; let d := (t / 4611686018427387904 + e) % 2
  if (if w % 4 = 2 then f / 2 % 2 else if w % 4 = 1 then f % 2 else 0) = e then
    mulr (mulr (y * (t / 1152921504606846976 - 4 + (4 - t / 1152921504606846976))) (iv (if w % 4 = 2 then 2 * fac t 1 + d else 2 * fac t 2 + f / 2 % 2)) d)
      (iv (if w % 4 = 0 then 2 * fac t 1 + f % 2 else 2 * fac t 0 + d)) d else 0
def slot (m : ℕ) (iv : ℕ → ℕ) (n e : ℕ) : ℝ := (2 * (n % 2 : ℕ) - 1) *
  if n / 2 < size m then (1 - e) * xn S m (n / 2) else xn S m (n / 2 - size m) - iv (2 * (n / 2 - size m) + e) / 𝔹
lemma slot_eq (hs : s < 2) (e) : slot S m iv (2 * n + s) e = (2 * s - 1) *
    if n < size m then (1 - e) * xn S m n else xn S m (n - size m) - iv (2 * (n - size m) + e) / 𝔹 := by
  rw [slot, show (2 * n + s) % 2 = s by omega, show (2 * n + s) / 2 = n by omega]

lemma pay_eq {f k} (hf : f < 3) (hk : k < rLen r) (hl : rLen r ≤ 64) :
    payR r (f * rLen r + k) / 256 = r ∧ payR r (f * rLen r + k) / 4 % 64 = k ∧ payR r (f * rLen r + k) % 4 = f := by
  rw [add_comm, payR, idx_div hk, idx_mod hk]; /-> ⊢ (f + k * 4 + r * 256) / 256 = r ∧ (f + k * 4 + r * 256) / 4 % 64 = k ∧ (f + k * 4 + r * 256) % 4 = f -/ omega

include h
theorem plane_ok (R : rowOk m r = 0) (I : ∀ n < size m, Iv S m iv n) (h0 : xn S m 0 = 1 ∧ iv 0 = 𝔹 ∧ iv 1 = 𝔹) (flag) (y : ℕ → ℕ) :
    0 ≤ ∑ q ∈ range (cnt (NB + r)), ∑ e ∈ range 2, conF iv flag (y (payR r q / 256)) (payR r q) e * slot S m iv (tgR m (payR r q)) e := by
  refine (mul_nonneg (y r).cast_nonneg (row_ok S h R)).trans ?_
  --> ⊢ ↑(y r) * ∑ k ∈ range (rLen r), tval S m (tm (rO r + k)) ≤ …
  zeros [rowOk] at R
  obtain ⟨⟨⟨-, l, c2, c3⟩, R⟩, -⟩ := R
  --> R : ∀ i < rLen r, (∀ i_1 < 3, isNode m (fac (tm (rO r + i)) i_1) (loc (rP r) (lT (rT r) i i_1)) = 0) ∧ tm (rO r + i) / 1152921504606846976 = lT (rT r) i 3 ∧ lT (rT r) i 3 < 8 ∧ ∑ f ∈ range 3, loc (rP r) (lT (rT r) i f) / 256 % 2 = nA (rN r) / 256 % 2 ∧ (2 * rLen r + i < cnt (NB + r) ∨ fac (tm (rO r + i)) 2 = 0)
  --> l : rLen r ≤ 64;  c2 : 2 * rLen r ≤ cnt (NB + r);  c3 : cnt (NB + r) ≤ 3 * rLen r
  rw [sum_subset (range_mono c3), sum_range_mul, sum_comm, mul_sum]
  swap
  --> ⊢ ∀ x ∈ range (3 * rLen r), x ∉ range (cnt (NB + r)) → ∑ e ∈ range 2, ↑(conF iv flag (y (payR r x / 256)) (payR r x) e) * slot S m iv (tgR m (payR r x)) e = 0
  · intro q a b
    --> q : ℕ;  a : q ∈ range (3 * rLen r);  b : q ∉ range (cnt (NB + r))
    --> ⊢ ∑ e ∈ range 2, ↑(conF iv flag (y (payR r q / 256)) (payR r q) e) * slot S m iv (tgR m (payR r q)) e = 0
    rw [mem_range] at a b
    --> a : q < 3 * rLen r;  b : ¬q < cnt (NB + r)
    obtain ⟨k, rfl⟩ := Nat.le.dest (by omega : 2 * rLen r ≤ q)
    --> k : ℕ;  a : 2 * rLen r + k < 3 * rLen r;  b : ¬2 * rLen r + k < cnt (NB + r)
    --> ⊢ ∑ e ∈ range 2, ↑(conF iv flag (y (payR r (2 * rLen r + k) / 256)) (payR r (2 * rLen r + k)) e) * slot S m iv (tgR m (payR r (2 * rLen r + k))) e = 0
    obtain ⟨n, p, q, -, z⟩ := R k (by omega)
    --> n : ∀ i < 3, isNode m (fac (tm (rO r + k)) i) (loc (rP r) (lT (rT r) k i)) = 0
    --> p : tm (rO r + k) / 1152921504606846976 = lT (rT r) k 3;  q : lT (rT r) k 3 < 8
    --> z : 2 * rLen r + k < cnt (NB + r) ∨ fac (tm (rO r + k)) 2 = 0
    simp only [tgR, term, @pay_eq r 2 k (by omega) (by omega) l, slot_eq S (by omega : tm (rO r + k) / 4611686018427387904 < 2)]
    simp [z.resolve_left b, sum_range_succ, h0]
  --> ⊢ ∑ i ∈ range (rLen r), ↑(y r) * tval S m (tm (rO r + i)) ≤ ∑ y_1 ∈ range (rLen r), ∑ x ∈ range 3, ∑ e ∈ range 2, ↑(conF iv flag (y (payR r (x * rLen r + y_1) / 256)) (payR r (x * rLen r + y_1)) e) * slot S m iv (tgR m (payR r (x * rLen r + y_1))) e
  refine sum_le_sum fun k hk => ?_
  --> k : ℕ;  hk : k ∈ range (rLen r)
  --> ⊢ ↑(y r) * tval S m (tm (rO r + k)) ≤ ∑ x ∈ range 3, ∑ e ∈ range 2, ↑(conF iv flag (y (payR r (x * rLen r + k) / 256)) (payR r (x * rLen r + k)) e) * slot S m iv (tgR m (payR r (x * rLen r + k))) e
  rw [mem_range] at hk
  --> hk : k < rLen r
  obtain ⟨n, p, q, -⟩ := R k hk
  --> n : ∀ i < 3, isNode m (fac (tm (rO r + k)) i) (loc (rP r) (lT (rT r) k i)) = 0
  --> p : tm (rO r + k) / 1152921504606846976 = lT (rT r) k 3;  q : lT (rT r) k 3 < 8
  replace n (f : ℕ) (hf : f < 3) := (node_ok S h (n f hf)).1
  --> n : ∀ f < 3, fac (tm (rO r + k)) f < size m
  rw [sum_range_succ, sum_range_succ, sum_range_one]
  unfold conF tgR term
  simp (disch := omega) only [pay_eq]
  generalize tm (rO r + k) = t at *
  --> t : ℕ;  p : t / 1152921504606846976 = lT (rT r) k 3;  n : ∀ f < 3, fac t f < size m  ⊢ (long)
  by_cases y0 : y r = 0
  --> y0 : y r = 0  ⊢ (long)
  · simp [y0]
  --> y0 : ¬y r = 0  ⊢ (long)
  have s : t / 4611686018427387904 < 2 := by omega
  have c (k s : ℕ) (a : k < 8) (b : s = k / 4) : (k - 4 : ℝ) = (2 * s - 1) * (k - 4 + (4 - k) : ℕ) := by
    interval_cases k <;> norm_num [b]
  rw [tval, c _ (t / 4611686018427387904) (p.trans_lt q) (by omega)]
  clear p c
  generalize t / 1152921504606846976 - 4 + (4 - t / 1152921504606846976) = C
  --> C : ℕ  ⊢ (long)
  generalize t / 4611686018427387904 = σ at s ⊢
  --> σ : ℕ;  s : σ < 2  ⊢ (long)
  generalize flag r k t = f
  --> f : ℕ  ⊢ (long)
  have m2 (a : ℕ) : a % 2 < 2 := by omega
  have i (f : ℕ) (hf : f < 3) {d : ℕ} := I _ (n f hf) _ (m2 d)
  --> i : ∀ f < 3, ∀ {d : ℕ}, Bd (d % 2) (iv (2 * fac t f + d % 2)) (68719476736 * xn S m (fac t f))
  --> ⊢ (long)
  have a := (((bd_self _ (y r * C)).mul (bd_div _ (iv (2 * fac t 2 + f / 2 % 2)))).mul (bd_div _ (iv (2 * fac t 1 + f % 2)))).sgn
    (b := 0) (z := xn S m (fac t 0)) (by simp [Bd]; exact S.x0 ..) s two_pos
  --> a : ↑(y r * C) * (↑(iv (2 * fac t 2 + f / 2 % 2)) / 68719476736) * (↑(iv (2 * fac t 1 + f % 2)) / 68719476736) * ((2 * ↑σ - 1) * (xn S m (fac t 0) - ↑0 / 68719476736)) ≤ ↑(mulr (mulr (y r * C) (iv (2 * fac t 2 + f / 2 % 2)) ((σ + 0) % 2)) (iv (2 * fac t 1 + f % 2)) ((σ + 0) % 2)) * ((2 * ↑σ - 1) * (xn S m (fac t 0) - ↑0 / 68719476736))
  --> ⊢ (long)
  have b := (((bd_self _ (y r * C)).mul (bd_div _ (iv (2 * fac t 2 + f / 2 % 2)))).mul (i 0 three_pos)).sgn (i 1 (by omega)) s (m2 f)
  --> b : ↑(y r * C) * (↑(iv (2 * fac t 2 + f / 2 % 2)) / 68719476736) * xn S m (fac t 0) * ((2 * ↑σ - 1) * (xn S m (fac t 1) - ↑(iv (2 * fac t 1 + f % 2)) / 68719476736)) ≤ ↑(mulr (mulr (y r * C) (iv (2 * fac t 2 + f / 2 % 2)) ((σ + f % 2) % 2)) (iv (2 * fac t 0 + (σ + f % 2) % 2)) ((σ + f % 2) % 2)) * ((2 * ↑σ - 1) * (xn S m (fac t 1) - ↑(iv (2 * fac t 1 + f % 2)) / 68719476736))
  --> ⊢ (long)
  have c := (((bd_self _ (y r * C)).mul (i 1 (by omega))).mul (i 0 three_pos)).sgn (i 2 (by omega)) s (m2 (f / 2))
  --> c : ↑(y r * C) * xn S m (fac t 1) * xn S m (fac t 0) * ((2 * ↑σ - 1) * (xn S m (fac t 2) - ↑(iv (2 * fac t 2 + f / 2 % 2)) / 68719476736)) ≤ ↑(mulr (mulr (y r * C) (iv (2 * fac t 1 + (σ + f / 2 % 2) % 2)) ((σ + f / 2 % 2) % 2)) (iv (2 * fac t 0 + (σ + f / 2 % 2) % 2)) ((σ + f / 2 % 2) % 2)) * ((2 * ↑σ - 1) * (xn S m (fac t 2) - ↑(iv (2 * fac t 2 + f / 2 % 2)) / 68719476736))
  --> ⊢ (long)
  simp only [if_neg y0, slot_eq S s, Nat.cast_ite, ite_mul, Nat.cast_zero, zero_mul, sum_ite_eq, mem_range]
  simp [m2, n, Nat.mod_eq_of_lt s, -Order.lt_two_iff] at a b c ⊢
  --> a : ↑(y r) * ↑C * … * … * ((2 * ↑σ - 1) * xn S m (fac t 0)) ≤ ↑(mulr (mulr (y r * C) (iv (2 * fac t 2 + f / 2 % 2)) σ) (iv (2 * fac t 1 + f % 2)) σ) * ((2 * ↑σ - 1) * xn S m (fac t 0))
  --> b : ↑(y r) * ↑C * … * xn S m (fac t 0) * … ≤ ↑(mulr (mulr (y r * C) (iv (2 * fac t 2 + f / 2 % 2)) ((σ + f) % 2)) (iv (2 * fac t 0 + (σ + f) % 2)) ((σ + f) % 2)) * …
  --> c : ↑(y r) * ↑C * xn S m (fac t 1) * xn S m (fac t 0) * … ≤ ↑(mulr (mulr (y r * C) (iv (2 * fac t 1 + (σ + f / 2) % 2)) ((σ + f / 2) % 2)) (iv (2 * fac t 0 + (σ + f / 2) % 2)) ((σ + f / 2) % 2)) * …
  --> ⊢ (long)
  linarith

theorem rows_ok (hm : m < dCount) (I : ∀ n < size m, Iv S m iv n) (h0 : xn S m 0 = 1 ∧ iv 0 = 𝔹 ∧ iv 1 = 𝔹) (flag) (y : ℕ → ℕ) (tot : ℕ → ℕ → ℕ)
    {o} (ho : o = NB + 4 * dN (6 * m)) (H : ∀ n e, tot n e = ∑ j ∈ range (ptr (o + n + 1) - ptr (o + n)), conF iv flag (y (ent (ptr (o + n) + j) / 256)) (ent (ptr (o + n) + j)) e) :
    0 ≤ ∑ n ∈ range (size m), ((tot (n * 2 + 1) 0 - tot (n * 2) 0) * xn S m n +
      ∑ e ∈ range 2, (tot ((size m + n) * 2 + 1) e - tot ((size m + n) * 2) e) * (xn S m n - iv (2 * n + e) / 𝔹)) := by
  have M := mode_ok h hm
  --> M : modeOk m = 0
  zeros [modeOk, ← ho] at M
  obtain ⟨a, b, -⟩ := M.2.2.2.2.2
  --> a : segOk (NB + row0 m) (rows m) o ((size m + size m) * 2) = 0
  --> b : ∀ i < rows m, rowOk m (row0 m + i) = 0
  trans ∑ n ∈ range ((size m + size m) * 2), ∑ e ∈ range 2, tot n e * slot S m iv n e
  --> ⊢ 0 ≤ ∑ n ∈ range ((size m + size m) * 2), ∑ e ∈ range 2, ↑(tot n e) * slot S m iv n e
  · have := seg_ok a fun w n => ∑ e ∈ range 2, conF iv flag (y (w / 256)) w e * slot S m iv (n - o) e
    simp only [H, Nat.cast_sum, sum_mul, sum_comm (s := range 2), Nat.add_sub_cancel_left] at this ⊢
    --> ⊢ 0 ≤ ∑ x ∈ range ((size m + size m) * 2), ∑ y_1 ∈ range (ptr (o + x + 1) - ptr (o + x)), ∑ x_1 ∈ range 2, ↑(conF iv flag (y (ent (ptr (o + x) + y_1) / 256)) (ent (ptr (o + x) + y_1)) x_1) * slot S m iv x x_1
    refine this ▸ sum_nonneg fun r hr => ?_
    --> r : ℕ;  hr : r ∈ range (rows m)
    --> ⊢ 0 ≤ ∑ q ∈ range (cnt (NB + row0 m + r)), ∑ e ∈ range 2, ↑(conF iv flag (y (pay (off (NB + row0 m + r) + q) / 256)) (pay (off (NB + row0 m + r) + q)) e) * slot S m iv (tg (off (NB + row0 m + r) + q) - o) e
    have R := b r (mem_range.1 hr)
    --> R : rowOk m (row0 m + r) = 0
    rw [add_assoc]
    --> ⊢ 0 ≤ ∑ q ∈ range (cnt (NB + (row0 m + r))), ∑ e ∈ range 2, ↑(conF iv flag (y (pay (off (NB + (row0 m + r)) + q) / 256)) (pay (off (NB + (row0 m + r)) + q)) e) * slot S m iv (tg (off (NB + (row0 m + r)) + q) - o) e
    refine (plane_ok S h R I h0 flag y).trans_eq (sum_congr rfl fun q hq => ?_)
    --> q : ℕ;  hq : q ∈ range (cnt (NB + (row0 m + r)))
    --> ⊢ ∑ e ∈ range 2, ↑(conF iv flag (y (payR (row0 m + r) q / 256)) (payR (row0 m + r) q) e) * slot S m iv (tgR m (payR (row0 m + r) q)) e = …
    zeros [rowOk] at R
    simp [R.2 q (mem_range.1 hq), ho]
  --> ⊢ ∑ n ∈ range ((size m + size m) * 2), ∑ e ∈ range 2, ↑(tot n e) * slot S m iv n e ≤ …
  rw [sum_range_mul, sum_range_add, ← sum_add_distrib]
  --> ⊢ ∑ x ∈ range (size m), (∑ b ∈ range 2, ∑ e ∈ range 2, ↑(tot (x * 2 + b) e) * slot S m iv (x * 2 + b) e + ∑ b ∈ range 2, ∑ e ∈ range 2, ↑(tot ((size m + x) * 2 + b) e) * slot S m iv ((size m + x) * 2 + b) e) ≤ …
  refine sum_le_sum fun n hn => ?_
  --> n : ℕ;  hn : n ∈ range (size m)
  --> ⊢ ∑ b ∈ range 2, ∑ e ∈ range 2, ↑(tot (n * 2 + b) e) * slot S m iv (n * 2 + b) e + ∑ b ∈ range 2, ∑ e ∈ range 2, ↑(tot ((size m + n) * 2 + b) e) * slot S m iv ((size m + n) * 2 + b) e ≤ … + …
  simp only [sum_range_succ, mul_comm _ 2, slot_eq S two_pos, slot_eq S one_lt_two]
  simp [mem_range.1 hn]; linarith

end
end Is

end

section -- Is.Flow


/-! Pushing a linear combination of correlations through the layers of blocks. -/
namespace Is
open Finset Numerics
noncomputable section
set_option maxHeartbeats 300000

variable (S : St) (h : Facts) {A a b e k m p s : ℕ} {iv : ℕ → ℕ}

lemma sum_pbij {s t : Finset ℕ} (f g : ℕ → ℕ) (a : ∀ i ∈ s, f i ∈ t → g (f i) = i) (b : ∀ j ∈ t, g j ∈ s → f (g j) = j) (F : ℕ → ℕ → ℝ) :
    ∑ i ∈ s, (if f i ∈ t then F i (f i) else 0) = ∑ j ∈ t, if g j ∈ s then F (g j) j else 0 := by
  simp only [← sum_filter]
  --> ⊢ ∑ a ∈ s with f a ∈ t, F a (f a) = ∑ a ∈ t with g a ∈ s, F (g a) a
  refine sum_nbij' f g ?_ ?_ ?_ ?_ ?_ <;> simp +contextual [a, b]

lemma sum_blocks (F : ℕ → ℝ) : ∑ i ∈ Ico (a * 128) (e * 128), F i = ∑ b ∈ range (e - a), ∑ p ∈ range 128, F (p + (a + b) * 128) := by
  rw [sum_Ico_eq_sum_range, ← Nat.sub_mul, sum_range_mul]; congr! 3; /-> a✝¹ : x✝¹ ∈ range (e - a);  a✝ : x✝ ∈ range 128  ⊢ a * 128 + (x✝¹ * 128 + x✝) = x✝ + (a + x✝¹) * 128 -/ ring

def Yp (i : ℕ) : ℝ := XX S (bS (i / 128)) (mask i)
def Yr (s a A k : ℕ) : ℝ := if meet (xr A (flp s a k)) (kill s a k) = 0 then S.X (DD s (gN s 1)) (chn s (xr A (flp s a k))) else 0
lemma Yr0 : 0 ≤ Yr S s a A k := ite_nonneg (S.X0 ..) le_rfl

lemma ruleN (ht : gTop s = 1) (hn : gN s 1 = gN s 0) (ha : bt A a = 1) (hA : ∀ v, 48 ≤ v → bt A v = 0) :
    XX S s A ≤ ∑ k ∈ range (moves s), xx S s (flp s a k) * Yr S s a A k ∧ ∀ k, xx S s (flp s a k) * Yr S s a A k ≤ XX S s A := by
  have e (k) : Yr S s a A k = if k ≠ a ∧ bt A k = 1 then S.X (DD s (gN s 0)) (chn s A + chn s (flp s a k)) else 0 := by
    refine if_congr ?_ (by simp [hn]) rfl
    --> ⊢ meet (xr A (flp s a k)) (kill s a k) = 0 ↔ k ≠ a ∧ bt A k = 1
    simp only [meet_eq, kill, flp, if_pos ht]
    --> ⊢ (∀ (v : ℕ), bt (xr (two a) (two k) + if a = k then two a else 0) v = 1 → bt (xr A (xr (two a) (two k))) v = 0) ↔ k ≠ a ∧ bt A k = 1
    split_ifs with p
    --> p : a = k
    --> ⊢ (∀ (v : ℕ), bt (xr (two a) (two k) + two a) v = 1 → bt (xr A (xr (two a) (two k))) v = 0) ↔ k ≠ a ∧ bt A k = 1
    · have : xr (two a) (two a) = 0 := Nat.zero_of_testBit_eq_false fun v => by simpa [bt] using bt_xr (two a) (two a) v
      simp [← p, this, bt_two, bt_xr, ha]
    --> p : ¬a = k
    --> ⊢ (∀ (v : ℕ), bt (xr (two a) (two k) + 0) v = 1 → bt (xr A (xr (two a) (two k))) v = 0) ↔ k ≠ a ∧ bt A k = 1
    · simp only [add_zero, bt_xr, bt_two]
      --> ⊢ (∀ (v : ℕ), ((if a = v then 1 else 0) + if k = v then 1 else 0) = 1 → bt A v + ((if a = v then 1 else 0) + if k = v then 1 else 0) = 0) ↔ k ≠ a ∧ bt A k = 1
      refine ⟨fun H => ?_, by grind⟩
      --> H : ∀ (v : ℕ), ((if a = v then 1 else 0) + if k = v then 1 else 0) = 1 → bt A v + ((if a = v then 1 else 0) + if k = v then 1 else 0) = 0
      --> ⊢ k ≠ a ∧ bt A k = 1
      have := f2 (bt A k); have := H k
      --> this✝ : bt A k = 0 ∨ bt A k = 1
      --> this : ((if a = k then 1 else 0) + if k = k then 1 else 0) = 1 → bt A k + ((if a = k then 1 else 0) + if k = k then 1 else 0) = 0
      grind
  have g {k} (p : k ≠ a ∧ bt A k = 1) : chn s (flp s a k) none = 1 → chn s A none = 1 := by
    simp only [chn_none, flp, if_pos ht, bt_xr, bt_two]; /-> ⊢ ((if a = 8 then 1 else 0) + if k = 8 then 1 else 0) = 1 → bt A 8 = 1 -/ grind
  simp only [e, mul_ite, mul_zero, ← sum_filter, moves, if_pos ht]
  --> ⊢ XX S s A ≤ ∑ a_1 ∈ range 48 with a_1 ≠ a ∧ bt A a_1 = 1, xx S s (flp s a a_1) * State.X S (DD s (gN s 0)) (chn s A + chn s (flp s a a_1)) ∧ ∀ (k : ℕ), (if k ≠ a ∧ bt A k = 1 then xx S s (flp s a k) * State.X S (DD s (gN s 0)) (chn s A + chn s (flp s a k)) else 0) ≤ XX S s A
  refine ⟨le_of_mul_le_mul_left (S.quad _ _ 1 _ (fun k hk => g (mem_filter.1 hk).2) fun L w π f => ?_) one_pos,
    fun k => by split_ifs with p; /-> k : ℕ;  p : k ≠ a ∧ bt A k = 1  ⊢ xx S s (flp s a k) * State.X S (DD s (gN s 0)) (chn s A + chn s (flp s a k)) ≤ XX S s A -/ exacts [S.gks _ (g p), S.X0 ..]⟩
  --> L : ℕ;  w : (TS L → F2) → ℝ;  π : Vx → TS L;  f : Ferro w
  --> ⊢ 1 * Ex w ((push π) (chn s A)) ≤ 1 * ∑ i ∈ range 48 with i ≠ a ∧ bt A i = 1, Ex w ((push π) (chn s (flp s a i))) * Ex w ((push π) (chn s A + chn s (flp s a i)))
  simp only [one_mul, flp, if_pos ht, lin_xr, lin_two, map_add, push_sv]
  --> ⊢ Ex w ((push π) (chn s A)) ≤ ∑ x ∈ range 48 with x ≠ a ∧ bt A x = 1, Ex w (dl (π (vx s a)) + dl (π (vx s x))) * Ex w ((push π) (chn s A) + (dl (π (vx s a)) + dl (π (vx s x))))
  refine f.newmanE _ _ _ ?_
  --> ⊢ (push π) (chn s A) = dl (π (vx s a)) + ∑ i ∈ range 48 with i ≠ a ∧ bt A i = 1, dl (π (vx s i))
  rw [lin_map, lin_range _ hA, sum_filter, ← add_sum_erase _ _ (a := a) (by grind), ← filter_ne', sum_filter]
  --> ⊢ (bt A a • (push π) (sv (vx s a)) + ∑ a_1 ∈ range 48, if a_1 ≠ a then bt A a_1 • (push π) (sv (vx s a_1)) else 0) = dl (π (vx s a)) + ∑ a_1 ∈ range 48, if a_1 ≠ a ∧ bt A a_1 = 1 then dl (π (vx s a_1)) else 0
  refine congrArg₂ _ (by simp [ha]) (sum_congr rfl fun k _ => ?_)
  --> k : ℕ;  x✝ : k ∈ range 48
  --> ⊢ (if k ≠ a then bt A k • (push π) (sv (vx s k)) else 0) = if k ≠ a ∧ bt A k = 1 then dl (π (vx s k)) else 0
  rcases f2 (bt A k) with p | p <;> simp [p]

lemma low_lt (hp : p < 128) : low a p < 2 ^ 8 := by unfold low; /-> ⊢ 2 * p + (a + meet p p) % 2 < 2 ^ 8 -/ omega
lemma raw_meet (hb : bH b % 256 = 0) (hp : p < 128) : meet (xr (mask (p + b * 128)) (flp (bS b) (bPiv b) k)) a = 0 ↔
    meet (hiRaw b k) a = 0 ∧ meet (xr (low (bQ b) p) (flp (bS b) (bPiv b) k % 256)) a = 0 := by
  simp only [meet_eq, mask, idx_div hp, idx_mod hp, hiRaw, bt_xr, bt_mod, ← forall_and]
  --> ⊢ (∀ (v : ℕ), bt a v = 1 → bt (bH b) v + bt (low (bQ b) p) v + bt (flp (bS b) (bPiv b) k) v = 0) ↔ ∀ (x : ℕ), bt a x = 1 → bt (bH b) x + (bt (flp (bS b) (bPiv b) k) x + if x < 8 then bt (flp (bS b) (bPiv b) k) x else 0) = 0 ∧ (bt (low (bQ b) p) x + if x < 8 then bt (flp (bS b) (bPiv b) k) x else 0) = 0
  refine forall₂_congr fun v _ => ?_
  --> v : ℕ;  x✝ : bt a v = 1
  --> ⊢ … ↔ bt (bH b) v + (bt (flp (bS b) (bPiv b) k) v + if v < 8 then bt (flp (bS b) (bPiv b) k) v else 0) = 0 ∧ (bt (low (bQ b) p) v + if v < 8 then bt (flp (bS b) (bPiv b) k) v else 0) = 0
  have := bt_mod (bH b) v
  --> this : bt (bH b % 256) v = if v < 8 then bt (bH b) v else 0
  split_ifs at this ⊢ with c
  --> c : v < 8;  this : bt (bH b % 256) v = bt (bH b) v
  --> ⊢ … ↔ bt (bH b) v + (bt (flp (bS b) (bPiv b) k) v + bt (flp (bS b) (bPiv b) k) v) = 0 ∧ bt (low (bQ b) p) v + bt (flp (bS b) (bPiv b) k) v = 0
  · simp [← this, hb]
  --> c : ¬v < 8;  this : bt (bH b % 256) v = 0
  --> ⊢ … ↔ bt (bH b) v + (bt (flp (bS b) (bPiv b) k) v + 0) = 0 ∧ bt (low (bQ b) p) v + 0 = 0
  · simp [bt_lt (low_lt hp) (not_lt.1 c)]

def fastF (m : ℕ) (iv : ℕ → ℕ) (w u v : ℕ) : ℕ := if w < 536870912 then ((w + v / 𝔹) * v + 1023) / 1024 + 𝕂 - (w + v / 𝔹) * 67108864 else
  let w := w - 536870912
  if abInv (u - dAb m) < size m * 8 then 𝕂 else if 𝔹 ≤ v then 𝕂 + (w / 2 % 16 * (iv (2 * (w / 32) + 1) / 8192 + 1) * (v - 𝔹) + 1023) / 1024
  else 𝕂 - w % 2 * (w / 2 % 16) * (iv (2 * (w / 32)) / 8192) * (𝔹 - v) / 1024

lemma fastE {w u v : ℕ} {c : ℝ} (H : w < 536870912 ∧ w ≤ c ∧ c ≤ (w + 1 : ℕ)) : c * (v - 𝔹) ≤ 1024 * (fastF m iv w u v - 𝕂) := by
  have : (w + v / 𝔹) * v + 1024 * 𝕂 ≤ 1024 * fastF m iv w u v + (w + v / 𝔹) * 𝔹 := by rw [fastF, if_pos H.1]; /-> ⊢ … ≤ 1024 * (((w + v / 68719476736) * v + 1023) / 1024 + 4503599627370496 - (w + v / 68719476736) * 67108864) + (w + v / 68719476736) * 68719476736 -/ omega
  have k : v / 𝔹 = 0 ∧ v ≤ 𝔹 ∨ 1 ≤ v / 𝔹 ∧ 𝔹 ≤ v := by omega
  generalize v / 𝔹 = d at *
  --> d : ℕ;  this : (w + d) * v + 1024 * 4503599627370496 ≤ 1024 * fastF m iv w u v + (w + d) * 68719476736
  --> k : d = 0 ∧ v ≤ 68719476736 ∨ 1 ≤ d ∧ 68719476736 ≤ v
  rify at this k H
  --> this : (↑w + ↑d) * ↑v + 1024 * 4503599627370496 ≤ 1024 * ↑(fastF m iv w u v) + (↑w + ↑d) * 68719476736
  --> k : ↑d = 0 ∧ ↑v ≤ 68719476736 ∨ 1 ≤ ↑d ∧ 68719476736 ≤ ↑v;  H : ↑w < 536870912 ∧ ↑w ≤ c ∧ c ≤ ↑w + 1
  obtain k | k := k <;> nlinarith [H.2.1, H.2.2, k.1, k.2]

lemma fastN {n w f u v : ℕ} (hw : w ≤ 8) (hf : f < 2) (I : Iv S m iv n) :
    w * 8388608 * (if abInv (u - dAb m) < size m * 8 then 0 else if 𝔹 ≤ v ∨ f = 1 then (v - 𝔹) * xn S m n else 0) ≤
      1024 * (fastF m iv (536870912 + 32 * n + 2 * w + f) u v - 𝕂) := by
  have e (x : ℕ) (e : x = 536870912 + 32 * n + 2 * w + f - 536870912) : x / 2 % 16 = w ∧ x / 32 = n ∧ x % 2 = f := by omega
  rw [fastF, if_neg (c := _ < 536870912) (by omega)]
  --> ⊢ … ≤ 1024 * (↑(have w := 536870912 + 32 * n + 2 * w + f - 536870912; if abInv (u - dAb m) < size m * 8 then 4503599627370496 else if 68719476736 ≤ v then 4503599627370496 + (w / 2 % 16 * (iv (2 * (w / 32) + 1) / 8192 + 1) * (v - 68719476736) + 1023) / 1024 else 4503599627370496 - w % 2 * (w / 2 % 16) * (iv (2 * (w / 32)) / 8192) * (68719476736 - v) / 1024) - 4503599627370496)
  simp only [e _ rfl]
  --> ⊢ … ≤ 1024 * (↑(if abInv (u - dAb m) < size m * 8 then 4503599627370496 else if 68719476736 ≤ v then 4503599627370496 + (w * (iv (2 * n + 1) / 8192 + 1) * (v - 68719476736) + 1023) / 1024 else 4503599627370496 - f * w * (iv (2 * n) / 8192) * (68719476736 - v) / 1024) - 4503599627370496)
  have l := (I 0 two_pos).2; have r := (I 1 one_lt_two).2
  --> l : if 0 = 0 then ↑(iv (2 * n + 0)) ≤ 68719476736 * xn S m n else 68719476736 * xn S m n ≤ ↑(iv (2 * n + 0))
  --> r : if 1 = 0 then ↑(iv (2 * n + 1)) ≤ 68719476736 * xn S m n else 68719476736 * xn S m n ≤ ↑(iv (2 * n + 1))
  simp at l r
  --> l : ↑(iv (2 * n)) ≤ 68719476736 * xn S m n;  r : 68719476736 * xn S m n ≤ ↑(iv (2 * n + 1))
  by_cases a : abInv (u - dAb m) < size m * 8
  --> a : abInv (u - dAb m) < size m * 8
  · simp [a]
  --> a : ¬abInv (u - dAb m) < size m * 8
  by_cases b : 𝔹 ≤ v <;> simp only [a, b, if_false, if_true, true_or, false_or]
  --> b : 68719476736 ≤ v
  --> ⊢ ↑w * 8388608 * ((↑v - 68719476736) * xn S m n) ≤ 1024 * (↑(4503599627370496 + …) - 4503599627370496)
  · have c (x : ℕ) : (x : ℝ) ≤ 1024 * ((x + 1023) / 1024 : ℕ) := by norm_cast; /-> ⊢ x ≤ 1024 * ((x + 1023) / 1024) -/ omega
    have d (x : ℕ) : (x : ℝ) ≤ 8192 * ((x / 8192 : ℕ) + 1) := by norm_cast; /-> ⊢ x ≤ 8192 * (x / 8192 + 1) -/ omega
    rw [Nat.cast_add, Nat.cast_ofNat, add_sub_cancel_left]
    --> ⊢ … ≤ 1024 * ↑(… / 1024)
    grw [← c]
    --> ⊢ ↑w * 8388608 * ((↑v - 68719476736) * xn S m n) ≤ ↑(w * (iv (2 * n + 1) / 8192 + 1) * (v - 68719476736))
    have := mul_le_mul_of_nonneg_left (r.trans (d _)) (w * (v - 𝔹)).cast_nonneg
    --> this : ↑(w * (v - 68719476736)) * (68719476736 * xn S m n) ≤ ↑(w * (v - 68719476736)) * (8192 * (↑(iv (2 * n + 1) / 8192) + 1))
    push_cast [b] at this ⊢; /-> this : ↑w * (↑v - 68719476736) * (68719476736 * xn S m n) ≤ ↑w * (↑v - 68719476736) * …  ⊢ ↑w * 8388608 * ((↑v - 68719476736) * xn S m n) ≤ ↑w * (↑(iv (2 * n + 1) / 8192) + 1) * (↑v - 68719476736) -/ linarith
  --> b : ¬68719476736 ≤ v
  --> ⊢ (↑w * 8388608 * if f = 1 then (↑v - 68719476736) * xn S m n else 0) ≤ 1024 * (↑(4503599627370496 - …) - 4503599627370496)
  interval_cases f
  --> hf : 0 < 2
  --> e : ∀ (x : ℕ), x = 536870912 + 32 * n + 2 * w + 0 - 536870912 → x / 2 % 16 = w ∧ x / 32 = n ∧ x % 2 = 0
  --> ⊢ (↑w * 8388608 * if 0 = 1 then (↑v - 68719476736) * xn S m n else 0) ≤ 1024 * (↑(4503599627370496 - 0 * w * (iv (2 * n) / 8192) * (68719476736 - v) / 1024) - 4503599627370496)
  · simp
  --> hf : 1 < 2
  --> e : ∀ (x : ℕ), x = 536870912 + 32 * n + 2 * w + 1 - 536870912 → x / 2 % 16 = w ∧ x / 32 = n ∧ x % 2 = 1
  --> ⊢ (↑w * 8388608 * if 1 = 1 then (↑v - 68719476736) * xn S m n else 0) ≤ 1024 * (↑(4503599627370496 - 1 * w * (iv (2 * n) / 8192) * (68719476736 - v) / 1024) - 4503599627370496)
  have c (x : ℕ) : 1024 * 𝕂 ≤ (x : ℝ) + 1024 * (𝕂 - x / 1024 : ℕ) := by norm_cast; /-> ⊢ 1024 * 4503599627370496 ≤ x + 1024 * (4503599627370496 - x / 1024) -/ omega
  have d (x : ℕ) : 8192 * (x / 8192 : ℕ) ≤ (x : ℝ) := by norm_cast; /-> ⊢ 8192 * (x / 8192) ≤ x -/ omega
  have := mul_le_mul_of_nonneg_left ((d _).trans l) (w * (𝔹 - v)).cast_nonneg
  --> this : ↑(w * (68719476736 - v)) * (8192 * ↑(iv (2 * n) / 8192)) ≤ ↑(w * (68719476736 - v)) * (68719476736 * xn S m n)
  specialize c (1 * w * (iv (2 * n) / 8192) * (𝔹 - v))
  --> c : 1024 * 4503599627370496 ≤ ↑(1 * w * (iv (2 * n) / 8192) * (68719476736 - v)) + 1024 * ↑(4503599627370496 - 1 * w * (iv (2 * n) / 8192) * (68719476736 - v) / 1024)
  push_cast [le_of_not_ge b] at this c ⊢; /-> this : ↑w * (68719476736 - ↑v) * (8192 * ↑(iv (2 * n) / 8192)) ≤ ↑w * (68719476736 - ↑v) * (68719476736 * xn S m n);  c : 1024 * 4503599627370496 ≤ 1 * ↑w * ↑(iv (2 * n) / 8192) * (68719476736 - ↑v) + …  ⊢ ↑w * 8388608 * ((↑v - 68719476736) * xn S m n) ≤ … -/ linarith

def tF (m : ℕ) (iv a : ℕ → ℕ) (w p : ℕ) : ℕ :=
  if bw (w / 𝕂) p < 128 then fastF m iv (w / 4194304 % 1073741824) (bw (w / 𝕂) p + w % 4194304 * 128) (a (bw (w / 𝕂) p + w % 4194304 * 128)) else 𝕂
def fF (m : ℕ) (iv a : ℕ → ℕ) (i : ℕ) : ℕ := (∑ j ∈ range (ptr (i / 128 + 1) - ptr (i / 128)), tF m iv a (ent (ptr (i / 128) + j)) (i % 128) +
  4503599627436031 - (ptr (i / 128 + 1) - ptr (i / 128)) * 𝕂) / 65536
def f0F (m : ℕ) (c : ℕ → ℕ) (i : ℕ) : ℕ := if iInv (dI m 3 + i) < dI m 0 * 2 + dI m 1 then c (iInv (dI m 3 + i)) else 𝔹
def Lay (m : ℕ) (c iv a : ℕ → ℕ) (k : ℕ) : Prop := ∀ b : ℕ → ℕ, (∀ i < dB (48 * m + k) * 128, b i = a i) →
  ∀ i < dB (48 * m + k) * 128, b i = if i < dB (48 * m + 1) * 128 then f0F m c (i - dB (48 * m) * 128) else fF m iv b i

include h
lemma dB_mono (hm : m < dCount) (p : a ≤ b) (q : b ≤ 48) : dB (48 * m + a) ≤ dB (48 * m + b) := by
  have M := mode_ok h hm
  --> M : modeOk m = 0
  zeros [modeOk, layOk] at M
  induction p with
  --> q : a ≤ 48  ⊢ dB (48 * m + a) ≤ dB (48 * m + a)
  | refl => rfl
  --> a✝ : a.le m✝;  ih : m✝ ≤ 48 → dB (48 * m + a) ≤ dB (48 * m + m✝);  q : m✝.succ ≤ 48
  --> ⊢ dB (48 * m + a) ≤ dB (48 * m + m✝.succ)
  | step _ ih => exact (ih (by omega)).trans (M.2.2.1 _ q).1

lemma lay_src (hm : m < dCount) (hk : k < 48) (p : dB (48 * m + k) ≤ b) (q : b < dB (48 * m + (k + 1))) (r : e ∈ range (ptr (b + 1) - ptr b)) :
    dB (48 * m) ≤ ent (ptr b + e) % 4194304 ∧ ent (ptr b + e) % 4194304 < dB (48 * m + k) := by
  have M := mode_ok h hm
  --> M : modeOk m = 0
  zeros [modeOk, layOk] at M
  obtain ⟨b, rfl⟩ := Nat.le.dest p
  --> p : dB (48 * m + k) ≤ dB (48 * m + k) + b;  q : dB (48 * m + k) + b < dB (48 * m + (k + 1))
  --> r : e ∈ range (ptr (dB (48 * m + k) + b + 1) - ptr (dB (48 * m + k) + b))
  --> ⊢ dB (48 * m) ≤ ent (ptr (dB (48 * m + k) + b) + e) % 4194304 ∧ ent (ptr (dB (48 * m + k) + b) + e) % 4194304 < dB (48 * m + k)
  exact (M.2.2.1 k hk).2 b (by omega) e (mem_range.1 r)

theorem Lay.next {c a} (hm : m < dCount) (H : Lay m c iv a k) (a' : ℕ → ℕ) (l) (hl : l = k + 1 ∧ 1 ≤ k ∧ k < 48)
    (e : ∀ i, a' i = if dB (48 * m + k) * 128 ≤ i then fF m iv a (dB (48 * m + k) * 128 + (i - dB (48 * m + k) * 128)) else a i) : Lay m c iv a' l := by
  obtain ⟨rfl, k0, hk⟩ := hl
  --> k0 : 1 ≤ k;  hk : k < 48  ⊢ Lay m c iv a' (k + 1)
  intro b hb i hi
  --> b : ℕ → ℕ;  hb : ∀ i < dB (48 * m + (k + 1)) * 128, b i = a' i;  i : ℕ
  --> hi : i < dB (48 * m + (k + 1)) * 128
  --> ⊢ b i = if i < dB (48 * m + 1) * 128 then f0F m c (i - dB (48 * m) * 128) else fF m iv b i
  have := dB_mono h hm k.le_succ hk
  --> this : dB (48 * m + k) ≤ dB (48 * m + k.succ)
  have p (i) (hi : i < dB (48 * m + k) * 128) : b i = a i := by rw [hb i (by grind), e, if_neg hi.not_ge]
  by_cases q : i < dB (48 * m + k) * 128
  --> q : i < dB (48 * m + k) * 128
  · exact H b p i q
  --> q : ¬i < dB (48 * m + k) * 128
  have := dB_mono h hm (a := 1) k0 hk.le
  --> this : dB (48 * m + 1) ≤ dB (48 * m + k)
  rw [hb i hi, e, if_pos (by omega), if_neg (by omega), Nat.add_sub_cancel' (by omega), fF, fF]
  --> ⊢ (∑ j ∈ range (ptr (i / 128 + 1) - ptr (i / 128)), tF m iv a (ent (ptr (i / 128) + j)) (i % 128) + 4503599627436031 - (ptr (i / 128 + 1) - ptr (i / 128)) * 4503599627370496) / 65536 = (∑ j ∈ range (ptr (i / 128 + 1) - ptr (i / 128)), tF m iv b (ent (ptr (i / 128) + j)) (i % 128) + 4503599627436031 - (ptr (i / 128 + 1) - ptr (i / 128)) * 4503599627370496) / 65536
  congr! 4 with j hj
  --> j : ℕ;  hj : j ∈ range (ptr (i / 128 + 1) - ptr (i / 128))
  --> ⊢ tF m iv a (ent (ptr (i / 128) + j)) (i % 128) = tF m iv b (ent (ptr (i / 128) + j)) (i % 128)
  have := lay_src h hm hk (by omega) (by omega) hj
  --> this : dB (48 * m) ≤ ent (ptr (i / 128) + j) % 4194304 ∧ ent (ptr (i / 128) + j) % 4194304 < dB (48 * m + k)
  exact ite_congr rfl (fun _ => by rw [p _ (by omega)]) fun _ => rfl

lemma ruleE (hs : s < gCount) (ht : gTop s = 0) (hA : ∀ v, 48 ≤ v → bt A v = 0) (a) :
    XX S s A = ∑ k ∈ range (moves s), coef k s (gN s 0) * Yr S s a A k := by
  simp only [XX, expand S h hs (Nat.add_sub_cancel' (h.2.2.2.1 s hs).1), moves, Yr, flp, kill, ht, zero_ne_one, if_false, ← lin_xr]
  --> ⊢ ∑ x ∈ range (2 ^ (gN s 1 - gN s 0)), coef x s (gN s 0) * State.X S (DD s (gN s 1)) (lin (fun v => sv (vx s v)) (xr A (ends x s (gN s 0)))) = ∑ x ∈ range (two (gN s 1 - gN s 0)), coef x s (gN s 0) * if meet (xr A (ends x s (gN s 0))) (gZ s) = 0 then State.X S (DD s (gN s 1)) (chn s (xr A (ends x s (gN s 0)))) else 0
  refine sum_congr rfl fun k hk => congrArg _ (ite_eq_left_iff.2 fun p => (dead_ok S h hs (fun v hv => ?_) p).symm).symm
  --> k : ℕ;  hk : k ∈ range (two (gN s 1 - gN s 0));  p : ¬meet (xr A (ends k s (gN s 0))) (gZ s) = 0
  --> v : ℕ;  hv : 48 ≤ v  ⊢ bt (xr A (ends k s (gN s 0))) v = 0
  simp [bt_xr, hA v hv, ends_lt h hs (mem_range.1 hk) hv]

lemma ent_ok (hb : bH b % 256 = 0) (H : entOk b e = 0) (a : ℕ → ℕ) :
    ∑ p ∈ range 128, (tF m iv a (pay e) p - 𝕂) * Yp S (p + tg e * 128) = ∑ p ∈ range 128,
      (fastF m iv (pay e / 4194304 % 1073741824) (p + b * 128) (a (p + b * 128)) - 𝕂) * Yr S (bS b) (bPiv b) (mask (p + b * 128)) (vF (eMove e) 2) := by
  zeros [entOk] at H
  obtain ⟨⟨⟨⟨V, v0, v1, -, v3, v4⟩, t, p0, p1, o⟩, M⟩, -⟩ := H
  --> M : maps (hiRaw b (vF (eMove e) 2)) (vF (eMove e) 5) 0 (bH (tg e)) = 0;  V : vOk (eMove e) = 0
  --> v0 : vF (eMove e) 0 = bS b;  v1 : vF (eMove e) 1 = bPiv b;  v3 : vF (eMove e) 3 = bQ b
  --> v4 : vF (eMove e) 4 = bQ (tg e);  t : bS (tg e) = gNext (bS b);  p0 : pay e % 4194304 = b
  --> p1 : pay e / 4503599627370496 = vF (eMove e) 6;  o : hiOff b (vF (eMove e) 2) = 0
  generalize eMove e = v at *
  --> v : ℕ;  M : maps (hiRaw b (vF v 2)) (vF v 5) 0 (bH (tg e)) = 0;  V : vOk v = 0;  v0 : vF v 0 = bS b
  --> v1 : vF v 1 = bPiv b;  v3 : vF v 3 = bQ b;  v4 : vF v 4 = bQ (tg e)
  --> p1 : pay e / 4503599627370496 = vF v 6;  o : hiOff b (vF v 2) = 0
  --> ⊢ … = ∑ p ∈ range 128, … * Yr S (bS b) (bPiv b) (mask (p + b * 128)) (vF v 2)
  rw [vOk, if_neg fun k => by simp [vOk, k] at V] at V
  zeros [v0, v1, v3, v4, loRaw] at V
  obtain ⟨i, s0, s2⟩ := iso_ok h V.1.1
  --> i : image (emov (fE (vF v 5)) (fA (vF v 5))) (DD (bS b) (gN (bS b) 1)) = DD (gNext (bS b)) (gN (gNext (bS b)) 0)
  --> s0 : mS (vF v 5) 0 = bS b;  s2 : mS (vF v 5) 2 = gNext (bS b)
  replace V := V.2
  --> V : ∀ i < 128, (128 ≤ bw (vF v 6) i ∨ fw v (bw (vF v 6) i) = i) ∧ (128 ≤ fw v i ∨ bw (vF v 6) (fw v i) = i ∧ maps (xr (low (bQ b) i) (flp (bS b) (bPiv b) (vF v 2) % 256)) (vF v 5) 0 (low (bQ (tg e)) (fw v i)) = 0) ∧ if meet (xr (low (bQ b) i) (flp (bS b) (bPiv b) (vF v 2) % 256)) (kill (bS b) (bPiv b) (vF v 2)) = 0 then fw v i < 128 else 128 ≤ fw v i
  convert sum_pbij (s := range 128) (t := range 128) (bw (vF v 6)) (fw v) (by clear * - V; grind) (by clear * - V; /-> ⊢ ∀ j ∈ range 128, fw v j ∈ range 128 → bw (vF v 6) (fw v j) = j -/ grind)
    (fun q p => (fastF m iv (pay e / 4194304 % 1073741824) (p + b * 128) (a (p + b * 128)) - 𝕂) * Yp S (q + tg e * 128)) using 2 with p _ p hp
  --> p : ℕ;  a✝ : p ∈ range 128
  --> ⊢ … = if bw (vF v 6) p ∈ range 128 then (↑(fastF m iv (pay e / 4194304 % 1073741824) (bw (vF v 6) p + b * 128) (a (bw (vF v 6) p + b * 128))) - 4503599627370496) * Yp S (p + tg e * 128) else 0
  · simp only [tF, p0, p1, mem_range]; /-> ⊢ (↑(if bw (vF v 6) p < 128 then fastF m iv (pay e / 4194304 % 1073741824) (bw (vF v 6) p + b * 128) (a (bw (vF v 6) p + b * 128)) else 4503599627370496) - 4503599627370496) * Yp S (p + tg e * 128) = if bw (vF v 6) p < 128 then … else 0 -/ split_ifs <;> simp
  --> p : ℕ;  hp : p ∈ range 128
  --> ⊢ … = if fw v p ∈ range 128 then (↑(fastF m iv (pay e / 4194304 % 1073741824) (p + b * 128) (a (p + b * 128))) - 4503599627370496) * Yp S (fw v p + tg e * 128) else 0
  rw [mem_range] at hp
  --> hp : p < 128
  obtain ⟨-, x, y⟩ := V p hp
  --> x : 128 ≤ fw v p ∨ bw (vF v 6) (fw v p) = p ∧ maps (xr (low (bQ b) p) (flp (bS b) (bPiv b) (vF v 2) % 256)) (vF v 5) 0 (low (bQ (tg e)) (fw v p)) = 0
  --> y : if meet (xr (low (bQ b) p) (flp (bS b) (bPiv b) (vF v 2) % 256)) (kill (bS b) (bPiv b) (vF v 2)) = 0 then fw v p < 128 else 128 ≤ fw v p
  rw [hiOff] at o
  --> o : meet (hiRaw b (vF v 2)) (kill (bS b) (bPiv b) (vF v 2)) = 0
  simp only [Yr, raw_meet hb hp, o, true_and, mem_range]
  --> ⊢ (… * if meet (xr (low (bQ b) p) (flp (bS b) (bPiv b) (vF v 2) % 256)) (kill (bS b) (bPiv b) (vF v 2)) = 0 then State.X S (DD (bS b) (gN (bS b) 1)) (chn (bS b) (xr (mask (p + b * 128)) (flp (bS b) (bPiv b) (vF v 2)))) else 0) = if fw v p < 128 then … else 0
  split_ifs at y with z
  --> z : meet (xr (low (bQ b) p) (flp (bS b) (bPiv b) (vF v 2) % 256)) (kill (bS b) (bPiv b) (vF v 2)) = 0
  --> y : fw v p < 128
  · rw [if_pos z, if_pos y, Yp, mask, mask, idx_div y, idx_mod y, idx_div hp, idx_mod hp, t, XX, ← i]
    --> ⊢ … * State.X S (DD (bS b) (gN (bS b) 1)) (chn (bS b) (xr (xr (bH b) (low (bQ b) p)) (flp (bS b) (bPiv b) (vF v 2)))) = … * State.X S (image (emov (fE (vF v 5)) (fA (vF v 5))) (DD (bS b) (gN (bS b) 1))) (chn (gNext (bS b)) (xr (bH (tg e)) (low (bQ (tg e)) (fw v p))))
    have x := maps_ok (x.resolve_left y.not_ge).2
    --> x : (cmov (fE (vF v 5)) (fA (vF v 5))) (chn (mS (vF v 5) 0) …) = chn (mS (vF v 5) 2) (low (bQ (tg e)) (fw v p))
    have M := maps_ok M
    --> M : (cmov (fE (vF v 5)) (fA (vF v 5))) (chn (mS (vF v 5) 0) (hiRaw b (vF v 2))) = chn (mS (vF v 5) 2) (bH (tg e))
    simp only [s0, s2, chn] at x M
    --> x : (cmov (fE (vF v 5)) (fA (vF v 5))) (lin (fun v => sv (vx (bS b) v)) …) = lin (fun v => sv (vx (gNext (bS b)) v)) (low (bQ (tg e)) (fw v p))
    --> M : (cmov (fE (vF v 5)) (fA (vF v 5))) (lin (fun v => sv (vx (bS b) v)) (hiRaw b (vF v 2))) = lin (fun v => sv (vx (gNext (bS b)) v)) (bH (tg e))
    simp only [State.X, lin_xr, ← x, ← M, ← map_add, S.x_mov, W_mov, hiRaw]
    congr 3; ext; simp only [Finsupp.add_apply]; /-> a✝ : Vx  ⊢ (long) -/ grind only
  --> z : ¬meet (xr (low (bQ b) p) (flp (bS b) (bPiv b) (vF v 2) % 256)) (kill (bS b) (bPiv b) (vF v 2)) = 0
  --> y : 128 ≤ fw v p
  · simp [z, y.not_gt]

theorem src_ok (I : ∀ n < size m, Iv S m iv n) (H : blkOk m b = 0) (hp : p < 128) {u} (hu : u = p + b * 128) (v : ℕ) :
    65536 * (if dB (48 * m + 30) * 128 ≤ u ∧ abInv (u - dAb m) < size m * 8 then 0 else (v - 𝔹) * Yp S u) ≤ ∑ q ∈ range (cnt b),
      (fastF m iv (pay (off b + q) / 4194304 % 1073741824) u v - 𝕂) * Yr S (bS b) (bPiv b) (mask u) (vF (eMove (off b + q)) 2) := by
  zeros [blkOk] at H
  obtain ⟨⟨⟨⟨hs, md, lt, lo⟩, E⟩, W⟩, T⟩ := H
  --> T : (if b < dB (48 * m + 30) then gTop (bS b) else (if gTop (bS b) = 1 ∧ bS b = dS m ∧ gN (bS b) 1 = gN (bS b) 0 then 0 else 1) + if 8 ≤ bPiv b ∧ bH b / two (bPiv b) % 2 = 1 then 0 else ∑ p ∈ range 128, (abInv (p + b * 128 - dAb m) + 1 - size m * 8)) = 0
  --> W : ∀ i < moves (bS b), hiOff b i ≠ 0 ∨ (∑ q ∈ range (cnt b), if vF (eMove (off b + q)) 2 = i then eW (off b + q) else 0) = 8
  --> E : ∀ i < cnt b, entOk b (off b + i) = 0;  hs : bS b < gCount;  md : gMode (bS b) = m
  --> lt : bH b < 281474976710656;  lo : bH b % 256 = 0
  have bits {v} (k : 8 ≤ v) : bt (mask u) v = bt (bH b) v := by rw [hu, mask, idx_div hp, idx_mod hp, bt_xr, bt_lt (low_lt hp) k, add_zero]
  have hA (v) (k : 48 ≤ v) := (bits (by omega)).trans (bt_lt (n := 48) lt k)
  --> hA : ∀ (v : ℕ), 48 ≤ v → bt (mask u) v = 0
  rw [Yp, show u / 128 = b by omega]
  --> ⊢ (65536 * if … then 0 else (↑v - 68719476736) * XX S (bS b) (mask u)) ≤ …
  suffices ∃ c : ℕ → ℝ, (if dB (48 * m + 30) * 128 ≤ u ∧ abInv (u - dAb m) < size m * 8 then 0 else (v - 𝔹) * XX S (bS b) (mask u)) ≤
      ∑ k ∈ range (moves (bS b)), c k * Yr S (bS b) (bPiv b) (mask u) k ∧ ∀ e, entOk b e = 0 →
      eW e * 8388608 * c (vF (eMove e) 2) ≤ 1024 * (fastF m iv (pay e / 4194304 % 1073741824) u v - 𝕂) by
    --> this : ∃ c, (if dB (48 * m + 30) * 128 ≤ u ∧ abInv (u - dAb m) < size m * 8 then 0 else (↑v - 68719476736) * XX S (bS b) (mask u)) ≤ ∑ k ∈ range (moves (bS b)), c k * Yr S (bS b) (bPiv b) (mask u) k ∧ ∀ (e : ℕ), entOk b e = 0 → ↑(eW e) * 8388608 * c (vF (eMove e) 2) ≤ 1024 * (↑(fastF m iv (pay e / 4194304 % 1073741824) u v) - 4503599627370496)
    obtain ⟨c, x, y⟩ := this
    --> c : ℕ → ℝ
    --> x : (if dB (48 * m + 30) * 128 ≤ u ∧ abInv (u - dAb m) < size m * 8 then 0 else (↑v - 68719476736) * XX S (bS b) (mask u)) ≤ ∑ k ∈ range (moves (bS b)), c k * Yr S (bS b) (bPiv b) (mask u) k
    --> y : ∀ (e : ℕ), entOk b e = 0 → ↑(eW e) * 8388608 * c (vF (eMove e) 2) ≤ 1024 * (↑(fastF m iv (pay e / 4194304 % 1073741824) u v) - 4503599627370496)
    refine (mul_le_mul_of_nonneg_left x (by norm_num)).trans ?_
    --> ⊢ 65536 * ∑ k ∈ range (moves (bS b)), c k * Yr S (bS b) (bPiv b) (mask u) k ≤ …
    trans ∑ k ∈ range (moves (bS b)), (∑ q ∈ range (cnt b), if vF (eMove (off b + q)) 2 = k then eW (off b + q) else 0 : ℕ) * 8192 * c k * Yr S (bS b) (bPiv b) (mask u) k
    --> ⊢ … ≤ ∑ k ∈ range (moves (bS b)), ↑(∑ q ∈ range (cnt b), if vF (eMove (off b + q)) 2 = k then eW (off b + q) else 0) * 8192 * c k * Yr S (bS b) (bPiv b) (mask u) k
    · rw [mul_sum]
      --> ⊢ ∑ i ∈ range (moves (bS b)), 65536 * (c i * Yr S (bS b) (bPiv b) (mask u) i) ≤ …
      refine sum_le_sum fun k hk => ?_
      --> k : ℕ;  hk : k ∈ range (moves (bS b))  ⊢ 65536 * (c k * Yr S (bS b) (bPiv b) (mask u) k) ≤ …
      obtain w | w := W k (mem_range.1 hk)
      --> w : hiOff b k ≠ 0
      · rw [Yr, hu, if_neg (mt (fun z => ((raw_meet lo hp).1 z).1) w)]; /-> ⊢ 65536 * (c k * 0) ≤ … * 0 -/ simp
      --> w : (∑ q ∈ range (cnt b), if vF (eMove (off b + q)) 2 = k then eW (off b + q) else 0) = 8
      · rw [w]; push_cast; /-> ⊢ 65536 * (c k * Yr S (bS b) (bPiv b) (mask u) k) ≤ 8 * 8192 * c k * Yr S (bS b) (bPiv b) (mask u) k -/ linarith
    --> ⊢ ∑ k ∈ range (moves (bS b)), ↑(∑ q ∈ range (cnt b), if vF (eMove (off b + q)) 2 = k then eW (off b + q) else 0) * 8192 * c k * Yr S (bS b) (bPiv b) (mask u) k ≤ …
    simp only [Nat.cast_sum, sum_mul]
    --> ⊢ ∑ x ∈ range (moves (bS b)), ∑ i ∈ range (cnt b), ↑(if vF (eMove (off b + i)) 2 = x then eW (off b + i) else 0) * 8192 * c x * Yr S (bS b) (bPiv b) (mask u) x ≤ …
    refine sum_comm.trans_le (sum_le_sum fun q hq => ?_)
    --> q : ℕ;  hq : q ∈ range (cnt b)
    --> ⊢ ∑ x ∈ range (moves (bS b)), ↑(if vF (eMove (off b + q)) 2 = x then eW (off b + q) else 0) * 8192 * c x * Yr S (bS b) (bPiv b) (mask u) x ≤ …
    have := E q (mem_range.1 hq)
    --> this : entOk b (off b + q) = 0
    specialize y _ this
    --> y : ↑(eW (off b + q)) * 8388608 * c (vF (eMove (off b + q)) 2) ≤ 1024 * (↑(fastF m iv (pay (off b + q) / 4194304 % 1073741824) u v) - 4503599627370496)
    zeros [entOk] at this
    simp [this.1.1.1.2.2.2.1]
    --> ⊢ ↑(eW (off b + q)) * 8192 * c (vF (eMove (off b + q)) 2) * … ≤ (↑(fastF m iv (pay (off b + q) / 4194304 % 1073741824) u v) - 4503599627370496) * Yr S (bS b) (bPiv b) (mask u) (vF (eMove (off b + q)) 2)
    exact mul_le_mul_of_nonneg_right (by linarith) (Yr0 S)
  by_cases l : b < dB (48 * m + 30) <;> zeros [l, if_true, if_false] at T
  --> l : b < dB (48 * m + 30);  T : gTop (bS b) = 0
  · refine ⟨fun k => (v - 𝔹) * coef k (bS b) (gN (bS b) 0), ?_, fun e H => ?_⟩
    --> ⊢ … ≤ ∑ k ∈ range (moves (bS b)), (fun k => (↑v - 68719476736) * coef k (bS b) (gN (bS b) 0)) k * Yr S (bS b) (bPiv b) (mask u) k
    · rw [if_neg (by omega), ruleE S h hs T hA (bPiv b)]; /-> ⊢ (↑v - 68719476736) * ∑ k ∈ range (moves (bS b)), coef k (bS b) (gN (bS b) 0) * Yr S (bS b) (bPiv b) (mask u) k ≤ … -/ simp [mul_sum, mul_assoc]
    --> e : ℕ;  H : entOk b e = 0
    --> ⊢ ↑(eW e) * 8388608 * (fun k => (↑v - 68719476736) * coef k (bS b) (gN (bS b) 0)) (vF (eMove e) 2) ≤ …
    zeros [entOk, T, zero_ne_one, if_false] at H
    unfold coefT at H
    linarith [@fastE m iv _ u v _ H.2]
  --> l : ¬b < dB (48 * m + 30)
  --> T : (gTop (bS b) = 1 ∧ …) ∧ (¬(8 ≤ bPiv b ∧ bH b / two (bPiv b) % 2 = 1) → ∀ i < 128, abInv (i + b * 128 - dAb m) < size m * 8)
  obtain ⟨⟨t, d, n⟩, T⟩ := T
  --> T : ¬(8 ≤ bPiv b ∧ bH b / two (bPiv b) % 2 = 1) → ∀ i < 128, abInv (i + b * 128 - dAb m) < size m * 8
  --> t : gTop (bS b) = 1;  d : bS b = dS m;  n : gN (bS b) 1 = gN (bS b) 0
  refine ⟨fun k => if abInv (u - dAb m) < size m * 8 then 0 else if 𝔹 ≤ v ∨ k = bPar b then (v - 𝔹) * xx S (bS b) (flp (bS b) (bPiv b) k) else 0, ?_, fun e H => ?_⟩
  --> ⊢ … ≤ ∑ k ∈ range (moves (bS b)), (fun k => if abInv (u - dAb m) < size m * 8 then 0 else if 68719476736 ≤ v ∨ k = bPar b then (↑v - 68719476736) * xx S (bS b) (flp (bS b) (bPiv b) k) else 0) k * Yr S (bS b) (bPiv b) (mask u) k
  · by_cases a : abInv (u - dAb m) < size m * 8
    --> a : abInv (u - dAb m) < size m * 8
    · simp [a, show dB (48 * m + 30) * 128 ≤ u by omega]
    --> a : ¬abInv (u - dAb m) < size m * 8
    have := of_not_not fun k => a (hu ▸ T k p hp)
    --> this : 8 ≤ bPiv b ∧ bH b / two (bPiv b) % 2 = 1
    obtain ⟨x, y⟩ := ruleN S t n ((bits this.1).trans (bt_one.2 this.2)) hA
    --> x : XX S (bS b) (mask u) ≤ ∑ k ∈ range (moves (bS b)), xx S (bS b) (flp (bS b) (bPiv b) k) * Yr S (bS b) (bPiv b) (mask u) k
    --> y : ∀ (k : ℕ), xx S (bS b) (flp (bS b) (bPiv b) k) * Yr S (bS b) (bPiv b) (mask u) k ≤ XX S (bS b) (mask u)
    by_cases c : 𝔹 ≤ v <;> simp [a, c, mul_assoc, ← mul_sum]
    --> c : 68719476736 ≤ v
    --> ⊢ … ≤ (↑v - 68719476736) * ∑ i ∈ range (moves (bS b)), xx S (bS b) (flp (bS b) (bPiv b) i) * Yr S (bS b) (bPiv b) (mask u) i
    · exact mul_le_mul_of_nonneg_left x (by simpa)
    --> c : ¬68719476736 ≤ v
    --> ⊢ … ≤ if bPar b < moves (bS b) then (↑v - 68719476736) * (xx S (bS b) (flp (bS b) (bPiv b) (bPar b)) * Yr S (bS b) (bPiv b) (mask u) (bPar b)) else 0
    have : (v - 𝔹 : ℝ) ≤ 0 := by simp; /-> ⊢ v ≤ 68719476736 -/ omega
    split_ifs
    --> h✝ : bPar b < moves (bS b)
    --> ⊢ (↑v - 68719476736) * XX S (bS b) (mask u) ≤ (↑v - 68719476736) * (xx S (bS b) (flp (bS b) (bPiv b) (bPar b)) * Yr S (bS b) (bPiv b) (mask u) (bPar b))
    exacts [mul_le_mul_of_nonpos_left (y _) this, mul_nonpos_of_nonpos_of_nonneg this (S.X0 ..)]
  --> e : ℕ;  H : entOk b e = 0
  --> ⊢ ↑(eW e) * 8388608 * (fun k => if abInv (u - dAb m) < size m * 8 then 0 else if 68719476736 ≤ v ∨ k = bPar b then (↑v - 68719476736) * xx S (bS b) (flp (bS b) (bPiv b) k) else 0) (vF (eMove e) 2) ≤ …
  zeros [entOk, t, if_true] at H
  obtain ⟨V, v0, v1, -⟩ := H.1.1.1
  --> V : vOk (eMove e) = 0;  v0 : vF (eMove e) 0 = bS b;  v1 : vF (eMove e) 1 = bPiv b
  rw [vOk, if_neg fun k => by simp [vOk, k] at V] at V
  zeros [v0, v1, t, if_true, md] at V
  obtain ⟨x, y⟩ := node_ok S h V.1.2
  --> x : vF (eMove e) 7 < size m
  --> y : xn S m (vF (eMove e) 7) = xx S (dS m) (flp (bS b) (bPiv b) (vF (eMove e) 2))
  rw [H.2]
  --> ⊢ … ≤ 1024 * (↑(fastF m iv (536870912 + 32 * vF (eMove e) 7 + 2 * eW e + if vF (eMove e) 2 = bPar b then 1 else 0) u v) - 4503599627370496)
  exact (fastN S (w := eW e) (Nat.div_le_self ..) (by split_ifs <;> omega) (I _ x)).trans' (by simp [y, d])

theorem flow_ok (hm : m < dCount) (I : ∀ n < size m, Iv S m iv n) {c a} (H : Lay m c iv a 48) (ab : ℕ → ℕ)
    (hab : ∀ n, ab n = ∑ f ∈ range 8, if abPos (8 * dN (6 * m) + (n * 8 + f)) < dB (48 * m + 48) * 128 then a (abPos (8 * dN (6 * m) + (n * 8 + f))) else 𝔹) :
    ∑ q ∈ range (dI m 0 * 2 + dI m 1), (c q - 𝔹) * Yp S (dB (48 * m) * 128 + inp m q 0) ≤
      ∑ n ∈ range (size m), (ab n - 549755813888) * XX S (dS m) (nA (dN (6 * m) + n)) := by
  have M := mode_ok h hm
  --> M : modeOk m = 0
  zeros [modeOk] at M
  obtain ⟨i, A, -, sg, B, -⟩ := M
  --> i : inOk m = 0;  A : abOk m = 0
  --> sg : segOk (dB (48 * m)) (dB (48 * m + 48) - dB (48 * m)) (dB (48 * m)) (dB (48 * m + 48) - dB (48 * m)) = 0
  --> B : ∀ i < dB (48 * m + 48) - dB (48 * m), blkOk m (dB (48 * m) + i) = 0
  specialize H a fun _ _ => rfl
  --> H : ∀ i < dB (48 * m + 48) * 128, a i = if i < dB (48 * m + 1) * 128 then f0F m c (i - dB (48 * m) * 128) else fF m iv a i
  have d0 : dB (48 * m) ≤ _ := dB_mono h hm (a := 0) (b := 1) (by omega) (by omega)
  --> d0 : dB (48 * m) ≤ dB (48 * m + 1)
  have d1 := dB_mono h hm (a := 1) (b := 30) (by omega) (by omega)
  --> d1 : dB (48 * m + 1) ≤ dB (48 * m + 30)
  have d2 := dB_mono h hm (a := 30) (b := 48) (by omega) (by omega)
  --> d2 : dB (48 * m + 30) ≤ dB (48 * m + 48)
  let F (i) : ℝ := (a i - 𝔹) * Yp S i
  let R := Ico (dB (48 * m) * 128) (dB (48 * m + 48) * 128)
  trans ∑ u ∈ R with u < dB (48 * m + 1) * 128, F u
  --> ⊢ … ≤ ∑ u ∈ R with u < dB (48 * m + 1) * 128, F u
  · zeros [inOk] at i
    replace i := i.1.1
    --> i : (∀ i < dI m 0 * 2 + dI m 1, inp m i 0 < dB (48 * m + 1) * 128 - dB (48 * m) * 128 ∧ iInv (dI m 3 + inp m i 0) = i) ∧ ∀ i < dB (48 * m + 1) * 128 - dB (48 * m) * 128, dI m 0 * 2 + dI m 1 ≤ iInv (dI m 3 + i) ∨ inp m (iInv (dI m 3 + i)) 0 = i
    rw [Ico_filter_lt_of_le_right (by omega), sum_Ico_eq_sum_range]
    --> ⊢ … ≤ ∑ k ∈ range (dB (48 * m + 1) * 128 - dB (48 * m) * 128), F (dB (48 * m) * 128 + k)
    have k {a b c d : ℝ} (p : b = c) (q : a = b) (r : d = c) : a ≤ d := by rw [q, r, p]
    refine k (sum_pbij (s := range (dI m 0 * 2 + dI m 1)) (t := range (dB (48 * m + 1) * 128 - dB (48 * m) * 128)) (inp m · 0) (fun i => iInv (dI m 3 + i))
      (by clear * - i; grind) (by clear * - i; grind) fun q i => (c q - 𝔹) * Yp S (dB (48 * m) * 128 + i)) (sum_congr rfl fun q hq => ?_) (sum_congr rfl fun q hq => ?_) <;> rw [mem_range] at hq
    --> q : ℕ;  hq : q < dI m 0 * 2 + dI m 1
    --> ⊢ … = if inp m q 0 ∈ … then (↑(c q) - 68719476736) * Yp S (dB (48 * m) * 128 + inp m q 0) else 0
    · simp [i.1 q hq]
    --> q : ℕ;  hq : q < dB (48 * m + 1) * 128 - dB (48 * m) * 128
    --> ⊢ F (dB (48 * m) * 128 + q) = if iInv (dI m 3 + q) ∈ range (dI m 0 * 2 + dI m 1) then (↑(c (iInv (dI m 3 + q))) - 68719476736) * Yp S (dB (48 * m) * 128 + q) else 0
    simp only [F, mem_range]
    --> ⊢ (↑(a (dB (48 * m) * 128 + q)) - 68719476736) * Yp S (dB (48 * m) * 128 + q) = if iInv (dI m 3 + q) < dI m 0 * 2 + dI m 1 then … else 0
    rw [H _ (by omega), if_pos (by omega), Nat.add_sub_cancel_left, f0F]; /-> ⊢ (↑(if … then c (iInv (dI m 3 + q)) else 68719476736) - 68719476736) * Yp S (dB (48 * m) * 128 + q) = if iInv (dI m 3 + q) < dI m 0 * 2 + dI m 1 then … else 0 -/ split_ifs <;> simp
  --> ⊢ ∑ u ∈ R with u < dB (48 * m + 1) * 128, F u ≤ …
  trans ∑ u ∈ R with dB (48 * m + 30) * 128 ≤ u ∧ abInv (u - dAb m) < size m * 8, F u
  swap
  --> ⊢ ∑ u ∈ R with dB (48 * m + 30) * 128 ≤ u ∧ abInv (u - dAb m) < size m * 8, F u ≤ …
  · zeros [abOk] at A
    have := sum_pbij (s := range (size m * 8)) (t := Ico (dB (48 * m + 30) * 128) (dB (48 * m + 48) * 128)) (fun q => abPos (8 * dN (6 * m) + q))
      (fun u => abInv (u - dAb m)) (by clear * - A; grind) (fun u => by have := A.2 (u - dB (48 * m + 30) * 128); clear * - this; grind) fun _ => F
    --> this : (∑ i ∈ range (size m * 8), if abPos (8 * dN (6 * m) + i) ∈ Ico (dB (48 * m + 30) * 128) (dB (48 * m + 48) * 128) then F (abPos (8 * dN (6 * m) + i)) else 0) = ∑ j ∈ Ico (dB (48 * m + 30) * 128) (dB (48 * m + 48) * 128), if abInv (j - dAb m) ∈ range (size m * 8) then F j else 0
    simp only [mem_range] at this
    --> this : … = ∑ x ∈ …, if abInv (x - dAb m) < size m * 8 then F x else 0
    rw [← filter_filter, Ico_filter_le_of_left_le (by omega), sum_filter, ← this, sum_range_mul]
    --> ⊢ (∑ a ∈ range (size m), ∑ b ∈ range 8, if abPos (8 * dN (6 * m) + (a * 8 + b)) ∈ Ico (dB (48 * m + 30) * 128) (dB (48 * m + 48) * 128) then F (abPos (8 * dN (6 * m) + (a * 8 + b))) else 0) ≤ …
    refine sum_le_sum fun n hn => ?_
    --> n : ℕ;  hn : n ∈ range (size m)
    --> ⊢ (∑ b ∈ range 8, if abPos (8 * dN (6 * m) + (n * 8 + b)) ∈ … then F (abPos (8 * dN (6 * m) + (n * 8 + b))) else 0) ≤ …
    rw [hab, show (549755813888 : ℝ) = ∑ f ∈ range 8, 𝔹 by norm_num, Nat.cast_sum, ← sum_sub_distrib, sum_mul]
    --> ⊢ … ≤ ∑ i ∈ range 8, (↑(if abPos (8 * dN (6 * m) + (n * 8 + i)) < dB (48 * m + 48) * 128 then a (abPos (8 * dN (6 * m) + (n * 8 + i))) else 68719476736) - 68719476736) * XX S (dS m) (nA (dN (6 * m) + n))
    refine sum_le_sum fun f hf => ?_
    --> f : ℕ;  hf : f ∈ range 8
    --> ⊢ (if abPos (8 * dN (6 * m) + (n * 8 + f)) ∈ … then F (abPos (8 * dN (6 * m) + (n * 8 + f))) else 0) ≤ (↑(if abPos (8 * dN (6 * m) + (n * 8 + f)) < dB (48 * m + 48) * 128 then a (abPos (8 * dN (6 * m) + (n * 8 + f))) else 68719476736) - 68719476736) * XX S (dS m) (nA (dN (6 * m) + n))
    rw [mem_range] at hn hf
    --> hn : n < size m;  hf : f < 8
    obtain p | ⟨p, -, q⟩ := A.1 (n * 8 + f) (by omega)
    --> p : dB (48 * m + 48) * 128 ≤ abPos (8 * dN (6 * m) + (n * 8 + f))
    · simp [p.not_gt]
    --> p : dB (48 * m + 30) * 128 ≤ abPos (8 * dN (6 * m) + (n * 8 + f))
    --> q : same (gMap (dS m) 0 + (n * 8 + f) % 8) (dS m) (nA (dN (6 * m) + (n * 8 + f) / 8)) (bS (abPos (8 * dN (6 * m) + (n * 8 + f)) / 128)) (mask (abPos (8 * dN (6 * m) + (n * 8 + f)))) = 0
    simp only [mem_Ico, p, true_and, F, Yp, (same_ok S h q).2, show (n * 8 + f) / 8 = n by omega]
    --> ⊢ (if … then (↑(a …) - 68719476736) * XX S (dS m) (nA (dN (6 * m) + n)) else 0) ≤ (↑(if abPos (8 * dN (6 * m) + (n * 8 + f)) < dB (48 * m + 48) * 128 then a (abPos (8 * dN (6 * m) + (n * 8 + f))) else 68719476736) - 68719476736) * XX S (dS m) (nA (dN (6 * m) + n))
    split_ifs <;> simp
  --> ⊢ … ≤ ∑ u ∈ R with dB (48 * m + 30) * 128 ≤ u ∧ abInv (u - dAb m) < size m * 8, F u
  suffices 65536 * ∑ u ∈ R with ¬(dB (48 * m + 30) * 128 ≤ u ∧ abInv (u - dAb m) < size m * 8), F u ≤ 65536 * ∑ u ∈ R with ¬u < dB (48 * m + 1) * 128, F u by
    --> this : 65536 * ∑ u ∈ R with ¬(dB (48 * m + 30) * 128 ≤ u ∧ abInv (u - dAb m) < size m * 8), F u ≤ 65536 * ∑ u ∈ R with ¬u < dB (48 * m + 1) * 128, F u
    linarith [sum_filter_add_sum_filter_not R (· < dB (48 * m + 1) * 128) F,
      sum_filter_add_sum_filter_not R (fun u => dB (48 * m + 30) * 128 ≤ u ∧ abInv (u - dAb m) < size m * 8) F]
  simp only [sum_filter, ite_not, R, sum_blocks, mul_sum]
  --> ⊢ (∑ x ∈ range (dB (48 * m + 48) - dB (48 * m)), ∑ i ∈ range 128, 65536 * if dB (48 * m + 30) * 128 ≤ i + (dB (48 * m) + x) * 128 ∧ abInv (i + (dB (48 * m) + x) * 128 - dAb m) < size m * 8 then 0 else F (i + (dB (48 * m) + x) * 128)) ≤ ∑ x ∈ range (dB (48 * m + 48) - dB (48 * m)), ∑ i ∈ range 128, 65536 * if i + (dB (48 * m) + x) * 128 < dB (48 * m + 1) * 128 then 0 else F (i + (dB (48 * m) + x) * 128)
  refine le_trans (sum_le_sum fun b hb => ?_) ((seg_ok sg fun w b => ∑ p ∈ range 128, (tF m iv a w p - 𝕂) * Yp S (p + b * 128)).ge.trans
    (sum_le_sum fun b hb => sum_comm.trans_le (sum_le_sum fun p hp => ?_))) <;> rw [mem_range] at hb
  --> b : ℕ;  hb : b < dB (48 * m + 48) - dB (48 * m)
  --> ⊢ (∑ i ∈ range 128, 65536 * if dB (48 * m + 30) * 128 ≤ i + (dB (48 * m) + b) * 128 ∧ abInv (i + (dB (48 * m) + b) * 128 - dAb m) < size m * 8 then 0 else F (i + (dB (48 * m) + b) * 128)) ≤ ∑ q ∈ range (cnt (dB (48 * m) + b)), ∑ p ∈ range 128, (↑(tF m iv a (pay (off (dB (48 * m) + b) + q)) p) - 4503599627370496) * Yp S (p + tg (off (dB (48 * m) + b) + q) * 128)
  · specialize B b hb
    --> B : blkOk m (dB (48 * m) + b) = 0
    refine (sum_le_sum fun p hp => src_ok S h I B (mem_range.1 hp) rfl _).trans (sum_comm.trans_le (sum_le_sum fun q hq => ?_))
    --> q : ℕ;  hq : q ∈ range (cnt (dB (48 * m) + b))
    --> ⊢ ∑ x ∈ range 128, (↑(fastF m iv (pay (off (dB (48 * m) + b) + q) / 4194304 % 1073741824) (x + (dB (48 * m) + b) * 128) (a (x + (dB (48 * m) + b) * 128))) - 4503599627370496) * Yr S (bS (dB (48 * m) + b)) (bPiv (dB (48 * m) + b)) (mask (x + (dB (48 * m) + b) * 128)) (vF (eMove (off (dB (48 * m) + b) + q)) 2) ≤ …
    zeros [blkOk] at B
    exact (ent_ok S h B.1.1.1.2.2.2 (B.1.1.2 q (mem_range.1 hq)) a).ge
  --> b : ℕ;  hb : b < dB (48 * m + 48) - dB (48 * m);  p : ℕ;  hp : p ∈ range 128
  --> ⊢ ∑ x ∈ range (ptr (dB (48 * m) + b + 1) - ptr (dB (48 * m) + b)), (↑(tF m iv a (ent (ptr (dB (48 * m) + b) + x)) p) - 4503599627370496) * Yp S (p + (dB (48 * m) + b) * 128) ≤ 65536 * if p + (dB (48 * m) + b) * 128 < dB (48 * m + 1) * 128 then 0 else F (p + (dB (48 * m) + b) * 128)
  rw [mem_range] at hp
  --> hp : p < 128
  split_ifs with k
  --> k : p + (dB (48 * m) + b) * 128 < dB (48 * m + 1) * 128  ⊢ … ≤ 65536 * 0
  · rw [mul_zero]
    --> ⊢ ∑ x ∈ range (ptr (dB (48 * m) + b + 1) - ptr (dB (48 * m) + b)), (↑(tF m iv a (ent (ptr (dB (48 * m) + b) + x)) p) - 4503599627370496) * Yp S (p + (dB (48 * m) + b) * 128) ≤ 0
    exact sum_nonpos fun j hj => have := lay_src h hm (k := 0) (by omega) (Nat.le_add_right _ b) (by rw [zero_add, add_zero]; omega) hj; absurd this.1 this.2.not_ge
  --> k : ¬p + (dB (48 * m) + b) * 128 < dB (48 * m + 1) * 128
  --> ⊢ … ≤ 65536 * F (p + (dB (48 * m) + b) * 128)
  rw [← sum_mul, ← mul_assoc, H _ (by omega), if_neg k, fF, idx_div hp, idx_mod hp]
  --> ⊢ (∑ i ∈ …, (↑(tF m iv a (ent (ptr (dB (48 * m) + b) + i)) p) - 4503599627370496)) * Yp S (p + (dB (48 * m) + b) * 128) ≤ 65536 * (↑((∑ j ∈ range (ptr (dB (48 * m) + b + 1) - ptr (dB (48 * m) + b)), tF m iv a (ent (ptr (dB (48 * m) + b) + j)) p + 4503599627436031 - (ptr (dB (48 * m) + b + 1) - ptr (dB (48 * m) + b)) * 4503599627370496) / 65536) - 68719476736) * Yp S (p + (dB (48 * m) + b) * 128)
  have (x n : ℕ) : (x : ℝ) + 𝕂 ≤ 65536 * ((x + 4503599627436031 - n * 𝕂) / 65536 : ℕ) + n * 𝕂 := by norm_cast; /-> ⊢ x + 4503599627370496 ≤ 65536 * ((x + 4503599627436031 - n * 4503599627370496) / 65536) + n * 4503599627370496 -/ omega
  refine mul_le_mul_of_nonneg_right ?_ (S.X0 ..)
  --> ⊢ ∑ i ∈ range (ptr (dB (48 * m) + b + 1) - ptr (dB (48 * m) + b)), (↑(tF m iv a (ent (ptr (dB (48 * m) + b) + i)) p) - 4503599627370496) ≤ 65536 * (↑((∑ j ∈ range (ptr (dB (48 * m) + b + 1) - ptr (dB (48 * m) + b)), tF m iv a (ent (ptr (dB (48 * m) + b) + j)) p + 4503599627436031 - (ptr (dB (48 * m) + b + 1) - ptr (dB (48 * m) + b)) * 4503599627370496) / 65536) - 68719476736)
  rw [sum_sub_distrib, sum_const, card_range, nsmul_eq_mul, ← Nat.cast_sum]
  --> ⊢ ↑(∑ x ∈ …, tF m iv a (ent (ptr (dB (48 * m) + b) + x)) p) - ↑… * 4503599627370496 ≤ 65536 * (↑((∑ j ∈ range …, tF m iv a (ent (ptr (dB (48 * m) + b) + j)) p + 4503599627436031 - (ptr (dB (48 * m) + b + 1) - ptr (dB (48 * m) + b)) * 4503599627370496) / 65536) - 68719476736)
  generalize ptr _ - ptr _ = n
  --> n : ℕ
  --> ⊢ ↑(∑ x ∈ range n, …) - ↑n * 4503599627370496 ≤ 65536 * (↑((∑ j ∈ range n, … + 4503599627436031 - n * 4503599627370496) / 65536) - 68719476736)
  generalize ∑ j ∈ range n, (_ : ℕ) = x
  --> x : ℕ
  --> ⊢ ↑x - ↑n * 4503599627370496 ≤ 65536 * (↑((x + 4503599627436031 - n * 4503599627370496) / 65536) - 68719476736)
  linarith [this x n]

end
end Is

end

section -- Is.Cert



/-! Soundness of a certificate. -/
namespace Is
open Finset Filter Topology Numerics
noncomputable section
set_option maxHeartbeats 300000

variable (S : St) (h : Facts) {c x : ℕ}

def xv (j : ℕ) : ℝ := 8388608 * xx S (xF j 0) (xA j)
def In (x : ℕ) : Prop := ∀ j < xCount, Numerics.box x j 0 ≤ xv S j ∧ xv S j ≤ Numerics.box x j 1
def inputs (c m : ℕ) : ℝ := ∑ q ∈ range (dI m 0 * 2 + dI m 1), (cIn c q - 𝔹) * Yp S (dB (48 * m) * 128 + inp m q 0)

lemma mul_le_max {a b z : ℝ} (p : a ≤ z ∧ z ≤ b) (w : ℝ) : min (w * a) (w * b) ≤ w * z ∧ w * z ≤ max (w * a) (w * b) := by
  rcases le_total w 0 with k | k
  --> k : w ≤ 0
  · exact ⟨min_le_of_right_le (by nlinarith), le_max_of_le_left (by nlinarith)⟩
  --> k : 0 ≤ w
  · exact ⟨min_le_of_left_le (by nlinarith), le_max_of_le_right (by nlinarith)⟩

include h
set_option maxHeartbeats 4000000 in
theorem cert_ok (hm : cF c 0 < dCount) (X : In S x) : cert c x < 0 → inputs S c (cF c 0) < 0 := by
  delta cert
  extract_lets +onlyGivenNames -merge m _ _ _ _ base ao pick _ _ _ _ _ _ _ _ _ _ _ _ _ _ _ _ iv
  --> m base ao : ℕ;  pick : ℕ → ℕ → ℕ;  iv1✝ : ℕ → ℕ;  it2✝ : ℕ → ℕ → ℕ;  ir2✝ : ℕ → ℕ → ℕ → ℕ
  --> iv2✝ : ℕ → ℕ;  it3✝ : ℕ → ℕ → ℕ;  ir3✝ : ℕ → ℕ → ℕ → ℕ;  iv3✝ : ℕ → ℕ;  it4✝ : ℕ → ℕ → ℕ
  --> ir4✝ : ℕ → ℕ → ℕ → ℕ;  iv4✝ : ℕ → ℕ;  it5✝ : ℕ → ℕ → ℕ;  ir5✝ : ℕ → ℕ → ℕ → ℕ;  iv : ℕ → ℕ  ⊢ (long)
  clear_value iv pick
  -- `id` keeps the values hidden from the kernel too.
  revert iv pick; refine id fun pick iv => ?_
  extract_lets +onlyGivenNames -merge it top ivOk slow fast o f a
  --> it : ℕ → ℕ → ℕ;  top : ℕ → ℕ;  ivOk slow fast : ℕ → ℕ → ℕ → ℕ;  o : ℕ;  f a : ℕ → ℕ  ⊢ (long)
  have L : Lay m (cIn c) iv a 1 := fun b hb i hi => (hb i hi).trans (if_pos hi).symm
  clear_value a; clear f o
  iterate 47
    extract_lets +onlyGivenNames -merge o t f a
    replace L := L.next h hm a _ ⟨rfl, by decide⟩ fun _ => rfl
    clear_value a; clear f t o; revert a; refine id fun a L => ?_
  --> L : Lay (cF c 0) (cIn c) iv a (1 + 1 + 1 + 1 + 1 + 1 + 1 + 1 + 1 + 1 + 1 + 1 + 1 + 1 + 1 + 1 + 1 + 1 + 1 + 1 + 1 + 1 + 1 + 1 + 1 + 1 + 1 + 1 + 1 + 1 + 1 + 1 + 1 + 1 + 1 + 1 + 1 + 1 + 1 + 1 + 1 + 1 + 1 + 1 + 1 + 1 + 1 + 1)
  --> ⊢ (long)
  extract_lets +onlyGivenNames -merge ab _ _ flag mag con y6 p5 r5 s5 z5 y5 p4 r4 s4 z4 y4 p3 r3 s3 z3 y3 p2 r2 s2 z2 y
  --> ab : ℕ → ℕ;  side✝ : ℕ → ℕ → ℕ → ℕ → ℕ;  flag mag con : ℕ → ℕ → ℕ → ℕ;  y6 : ℕ → ℕ;  p5 : ℕ → ℕ → ℕ
  --> r5 : ℕ → ℕ;  s5 : ℕ;  z5 y5 : ℕ → ℕ;  p4 : ℕ → ℕ → ℕ;  r4 : ℕ → ℕ;  s4 : ℕ;  z4 y4 : ℕ → ℕ
  --> p3 : ℕ → ℕ → ℕ;  r3 : ℕ → ℕ;  s3 : ℕ;  z3 y3 : ℕ → ℕ;  p2 : ℕ → ℕ → ℕ;  r2 : ℕ → ℕ;  s2 : ℕ
  --> z2 y : ℕ → ℕ  ⊢ (long)
  clear_value y flag; clear z2 s2 r2 p2 y3 z3 s3 r3 p3 y4 z4 s4 r4 p4 y5 z5 s5 r5 p5; revert y flag; refine id ?_; intro flag mag con y
  extract_lets -merge part tot net ln last nodeOk
  --> part tot : ℕ → ℕ → ℕ;  net : ℕ → ℕ → ℝ;  ln last : ℕ → ℝ;  nodeOk : ℕ → ℕ
  --> ⊢ (if ∑ n ∈ range (size m), nodeOk n = 0 then ln 0 + ∑ j ∈ range (pairs m), last j else 1) < 0 → inputs S c (cF c 0) < 0
  intro H
  --> H : (if ∑ n ∈ range (size m), nodeOk n = 0 then ln 0 + ∑ j ∈ range (pairs m), last j else 1) < 0
  have N : ∑ n ∈ range (size m), nodeOk n = 0 := by_contra fun k => zero_le_one.not_gt ((if_neg k).symm.trans_lt H)
  replace H := (if_pos N).symm.trans_lt H
  --> H : ln 0 + ∑ j ∈ range (pairs m), last j < 0
  replace N (n : ℕ) (hn : n < size m) := sum_eq_zero_iff.1 N n (mem_range.2 hn)
  --> N : ∀ n < size m, nodeOk n = 0
  have M : modeOk m = 0 := mode_ok h hm
  zeros [modeOk] at M
  obtain ⟨R, z, ⟨ps, sz⟩, V⟩ := M.2.2.2.2.2.2
  --> R : ∀ i < rows m, rowOk m (row0 m + i) = 0;  z : nA (dN (6 * m)) = 0
  --> V : ∀ i < pairs m, dVar m i < xCount ∧ same (dMap m) (xF (dVar m i) 0) (xA (dVar m i)) (dS m) (nA (dN (6 * m) + (i + 1))) = 0
  --> ps : pairs m < size m;  sz : size m < 1048576
  clear M
  replace V (j : ℕ) (hj : j < pairs m) : Numerics.box x (dVar m j) 0 ≤ 8388608 * xn S m (j + 1) ∧ 8388608 * xn S m (j + 1) ≤ Numerics.box x (dVar m j) 1 := by
    rw [xn, (same_ok S h (V j hj).2).1]; /-> ⊢ ↑(Numerics.box x (dVar m j) 0) ≤ 8388608 * xx S (xF (dVar m j) 0) (xA (dVar m j)) ∧ 8388608 * xx S (xF (dVar m j) 0) (xA (dVar m j)) ≤ ↑(Numerics.box x (dVar m j) 1) -/ exact X _ (V j hj).1
  have h0 : xn S m 0 = 1 ∧ iv 0 = 𝔹 ∧ iv 1 = 𝔹 := ⟨by simp [xn, z, xx], by have := (if_pos rfl).symm.trans (N 0 (by omega)); zeros [] at this; /-> this : iv 0 = 68719476736 ∧ iv 1 = 68719476736  ⊢ iv 0 = 68719476736 ∧ iv 1 = 68719476736 -/ exact this⟩
  have x0 (n : ℕ) : 0 ≤ xn S m n := S.x0 ..
  have N2 (n : ℕ) (hn : n < size m) (k : ¬n ≤ pairs m) := ((if_neg (by omega)).trans (if_neg k)).symm.trans (N n hn)
  --> N2 : ∀ n < size m, ¬n ≤ pairs m → ab n + tot (n * 2 + 1) 0 - (tot (n * 2) 0 + 549755813888) + ∑ s ∈ range 2, (ivOk n s (pick n (2 + s)) + (ptr (NB + 4 * base + ((size m + n) * 2 + s) + 1) - ptr (NB + 4 * base + ((size m + n) * 2 + s)))) = 0
  zeros [] at N2
  --> N2 : ∀ n < size m, ¬n ≤ pairs m → ab n + tot (n * 2 + 1) 0 ≤ tot (n * 2) 0 + 549755813888 ∧ ∀ i < 2, ivOk n i (pick n (2 + i)) = 0 ∧ ptr (NB + 4 * base + ((size m + n) * 2 + i) + 1) ≤ ptr (NB + 4 * base + ((size m + n) * 2 + i))
  have I (n : ℕ) (hn : n < size m) : Iv S m iv n := by
    induction n using Nat.strong_induction_on with | _ n ih =>
    --> ih : ∀ m_1 < n, m_1 < size m → Iv S m iv m_1
    intro d hd
    --> d : ℕ;  hd : d < 2  ⊢ Bd d (iv (2 * n + d)) (68719476736 * xn S m n)
    rcases n with _ | n
    --> ih : ∀ m_1 < 0, m_1 < size m → Iv S m iv m_1;  hn : 0 < size m
    --> ⊢ Bd d (iv (2 * 0 + d)) (68719476736 * xn S m 0)
    · interval_cases d <;> simp [Bd, h0]
    --> ih : ∀ m_1 < n + 1, m_1 < size m → Iv S m iv m_1;  hn : n + 1 < size m
    --> ⊢ Bd d (iv (2 * (n + 1) + d)) (68719476736 * xn S m (n + 1))
    by_cases k : n + 1 ≤ pairs m
    --> k : n + 1 ≤ pairs m
    · have := ((if_neg n.add_one_ne_zero).trans (if_pos k)).symm.trans (N _ hn)
      --> this : iv (2 * (n + 1)) - 8192 * Numerics.box x (dVar m (n + 1 - 1)) 0 + (8192 * Numerics.box x (dVar m (n + 1 - 1)) 1 - iv (2 * (n + 1) + 1)) = 0
      rw [Nat.add_eq_zero_iff, Nat.sub_eq_zero_iff_le, Nat.sub_eq_zero_iff_le, Nat.add_sub_cancel] at this
      --> this : iv (2 * (n + 1)) ≤ 8192 * Numerics.box x (dVar m n) 0 ∧ 8192 * Numerics.box x (dVar m n) 1 ≤ iv (2 * (n + 1) + 1)
      rify at this
      --> this : ↑(iv (2 * (n + 1))) ≤ 8192 * ↑(Numerics.box x (dVar m n) 0) ∧ 8192 * ↑(Numerics.box x (dVar m n) 1) ≤ ↑(iv (2 * (n + 1) + 1))
      interval_cases d <;> simp [Bd, x0] <;> linarith [V n k]
    --> k : ¬n + 1 ≤ pairs m
    have := ((N2 _ hn k).2 d hd).1
    --> this : ivOk (n + 1) d (pick (n + 1) (2 + d)) = 0
    generalize pick _ _ = r at this
    --> r : ℕ;  this : ivOk (n + 1) d r = 0
    unfold ivOk at this
    --> this : (have o := rO r; have l := rLen r - 1; have v := ∑ k ∈ range l, it (tm (o + k)) d - ∑ k ∈ range l, it (tm (o + k)) (1 - d); ∑ k ∈ range l, (top (tm (o + k)) + 1 - (n + 1)) + if iv (2 * (n + 1) + d) = v ∧ tm (o + l) = n + 1 + (5 - 2 * d) * 1152921504606846976 ∧ 0 < l ∧ row0 m ≤ r ∧ r < row0 m + rows m then 0 else 1) = 0
    obtain ⟨p, q⟩ := Nat.add_eq_zero_iff.1 this
    --> p : ∑ k ∈ range (rLen r - 1), (top (tm (rO r + k)) + 1 - (n + 1)) = 0
    --> q : (if iv (2 * (n + 1) + d) = ∑ k ∈ range (rLen r - 1), it (tm (rO r + k)) d - ∑ k ∈ range (rLen r - 1), it (tm (rO r + k)) (1 - d) ∧ tm (rO r + (rLen r - 1)) = n + 1 + (5 - 2 * d) * 1152921504606846976 ∧ 0 < rLen r - 1 ∧ row0 m ≤ r ∧ r < row0 m + rows m then 0 else 1) = 0
    obtain ⟨e, t, l, r0, r1⟩ := of_not_not fun k => one_ne_zero ((if_neg k).symm.trans q)
    --> e : iv (2 * (n + 1) + d) = ∑ k ∈ range (rLen r - 1), it (tm (rO r + k)) d - ∑ k ∈ range (rLen r - 1), it (tm (rO r + k)) (1 - d)
    --> t : tm (rO r + (rLen r - 1)) = n + 1 + (5 - 2 * d) * 1152921504606846976;  l : 0 < rLen r - 1
    --> r0 : row0 m ≤ r;  r1 : r < row0 m + rows m
    have := iv_ok S h hd (hn.trans sz) (Nat.add_sub_cancel' r0 ▸ R (r - row0 m) (by omega)) l (fun k p => ih k p (p.trans hn))
      (fun k hk => sub_zero_lt.1 (sum_eq_zero_iff.1 p k (mem_range.2 hk))) t
    --> this : Bd d (∑ k ∈ range (rLen r - 1), itF iv (tm (rO r + k)) d - ∑ k ∈ range (rLen r - 1), itF iv (tm (rO r + k)) (1 - d)) (68719476736 * (xn S m (n + 1) * xn S m 0 * xn S m 0))
    rw [h0.1, mul_one, mul_one] at this
    --> this : Bd d … (68719476736 * xn S m (n + 1))
    rw [e]; /-> ⊢ Bd d (∑ k ∈ range (rLen r - 1), it (tm (rO r + k)) d - ∑ k ∈ range (rLen r - 1), it (tm (rO r + k)) (1 - d)) (68719476736 * xn S m (n + 1)) -/ exact this
  refine (flow_ok S h (m := m) hm I L ab fun _ => rfl).trans_lt ?_
  --> ⊢ ∑ n ∈ range (size m), (↑(ab n) - 549755813888) * XX S (dS m) (nA (dN (6 * m) + n)) < 0
  simp only [XX, State.X, ← mul_assoc, ← sum_mul, ← xx.eq_1, ← xn.eq_1]
  --> ⊢ (∑ i ∈ range (size m), (↑(ab i) - 549755813888) * xn S m i) * WW (fun x => tt ↑x) (DD (dS m) (gN (dS m) 0)) < 0
  refine mul_neg_of_neg_of_pos (((le_add_of_nonneg_right (rows_ok S h (m := m) hm I h0 flag y tot rfl fun _ _ => rfl)).trans ?_).trans_lt H) (S.good.W0 _)
  --> ⊢ ∑ i ∈ range (size m), (↑(ab i) - 549755813888) * xn S m i + ∑ n ∈ range (size m), ((↑(tot (n * 2 + 1) 0) - ↑(tot (n * 2) 0)) * xn S m n + ∑ e ∈ range 2, (↑(tot ((size m + n) * 2 + 1) e) - ↑(tot ((size m + n) * 2) e)) * (xn S m n - ↑(iv (2 * n + e)) / 68719476736)) ≤ ln 0 + ∑ j ∈ range (pairs m), last j
  have e1 (n e : ℕ) : (tot (n * 2 + 1) e - tot (n * 2) e : ℝ) = net n e := rfl
  have e2 (n : ℕ) : (ab n - 549755813888 + net n 0 : ℝ) = ln n := rfl
  simp only [e1, ← sum_add_distrib, ← add_assoc, ← add_mul, e2, sum_range_succ, sum_range_zero]
  --> ⊢ ∑ x ∈ range (size m), (ln x * xn S m x + 0 + net (size m + x) 0 * (xn S m x - ↑(iv (2 * x + 0)) / 68719476736) + net (size m + x) 1 * (xn S m x - ↑(iv (2 * x + 1)) / 68719476736)) ≤ …
  rw [← sum_range_add_sum_Ico _ (Nat.succ_le_of_lt ps), sum_range_succ', add_comm (ln 0)]
  refine add_le_of_le_of_nonpos (add_le_add (sum_le_sum fun j hj => ?_) (by simp [h0])) (sum_nonpos fun n hn => ?_)
  --> j : ℕ;  hj : j ∈ range (pairs m)
  --> ⊢ ln (j + 1) * xn S m (j + 1) + 0 + net (size m + (j + 1)) 0 * (xn S m (j + 1) - ↑(iv (2 * (j + 1) + 0)) / 68719476736) + net (size m + (j + 1)) 1 * (xn S m (j + 1) - ↑(iv (2 * (j + 1) + 1)) / 68719476736) ≤ last j
  · simp only [last, add_zero]
    linarith [(mul_le_max (V j (mem_range.1 hj)) (ln (j + 1) + net (size m + (j + 1)) 0 + net (size m + (j + 1)) 1)).2]
  --> n : ℕ;  hn : n ∈ Ico (pairs m).succ (size m)
  --> ⊢ ln n * xn S m n + 0 + net (size m + n) 0 * (xn S m n - ↑(iv (2 * n + 0)) / 68719476736) + net (size m + n) 1 * (xn S m n - ↑(iv (2 * n + 1)) / 68719476736) ≤ 0
  rw [mem_Ico] at hn
  --> hn : (pairs m).succ ≤ n ∧ n < size m
  obtain ⟨p, q⟩ := N2 n hn.2 (by omega)
  --> p : ab n + tot (n * 2 + 1) 0 ≤ tot (n * 2) 0 + 549755813888
  --> q : ∀ i < 2, ivOk n i (pick n (2 + i)) = 0 ∧ ptr (NB + 4 * base + ((size m + n) * 2 + i) + 1) ≤ ptr (NB + 4 * base + ((size m + n) * 2 + i))
  have (s : ℕ) (hs : s < 2) (e : ℕ) : tot ((size m + n) * 2 + s) e = 0 := sum_eq_zero fun j hj => by have := (q s hs).2; rw [mem_range] at hj; /-> s : ℕ;  hs : s < 2;  e j : ℕ;  hj : j < ptr (NB + 4 * base + ((size m + n) * 2 + s) + 1) - ptr (NB + 4 * base + ((size m + n) * 2 + s));  this : ptr (NB + 4 * base + ((size m + n) * 2 + s) + 1) ≤ ptr (NB + 4 * base + ((size m + n) * 2 + s))  ⊢ part (ent (ptr (NB + 4 * base + ((size m + n) * 2 + s)) + j)) e = 0 -/ omega
  have (e : ℕ) : net (size m + n) e = 0 := sub_eq_zero.2 (congrArg _ ((this 1 one_lt_two e).trans (this 0 two_pos e).symm))
  simp only [this, zero_mul, add_zero]
  --> ⊢ ln n * xn S m n ≤ 0
  refine mul_nonpos_of_nonpos_of_nonneg ?_ (x0 n)
  --> ⊢ ln n ≤ 0
  rify at p
  --> p : ↑(ab n) + ↑(tot (n * 2 + 1) 0) ≤ ↑(tot (n * 2) 0) + 549755813888
  rw [← e2, ← e1]; /-> ⊢ ↑(ab n) - 549755813888 + (↑(tot (n * 2 + 1) 0) - ↑(tot (n * 2) 0)) ≤ 0 -/ linarith only [p]

end
end Is

end

section -- Is.Main


/-! The tree of boxes, and the bounds. -/
namespace Is
open Finset Filter Topology Numerics
noncomputable section
set_option maxHeartbeats 300000

variable (S : St) (h : Facts) {c g i j u v x : ℕ}

def Gv (g : ℕ) : ℝ := if g = 125 then S.m else S.x ∅ (sv (some 0) + sv (some (gsite g)))
lemma limGv (hg : g < 125) : Tendsto (fun L => GG (tt ·) (pr L (gsite g))) UU (𝓝 (Gv S g)) := by
  rw [Gv, if_neg hg.ne]
  --> ⊢ Tendsto … UU (𝓝 (State.x S ∅ (sv (some 0) + sv (some (gsite g)))))
  convert S.limG 0 (gsite g) with L i
  --> L : ℕ;  i : Fin 3  ⊢ gsite g i = |(gsite g - 0) i|
  rw [sub_zero]; /-> ⊢ gsite g i = |gsite g i| -/ fin_cases i <;> exact (Nat.abs_cast _).symm

lemma odd_iff : chn (xF j 0) (xA j) none = 0 ↔ odd j = 0 := by rw [chn_none, ← ZMod.val_eq_zero, bt_val]; /-> ⊢ xA j / 2 ^ 8 % 2 = 0 ↔ odd j = 0 -/ rfl
lemma xv0 : 0 ≤ xv S j := mul_nonneg (by norm_num) (S.x0 ..)

include h
lemma xv_zero (p : 0 < xCount) : xv S 0 = 8388608 * S.m := by
  obtain ⟨a, b, c⟩ := h.2.2.2.2.2.2.2.2.1
  --> a : gN (xF 0 0) 0 = 0;  b : xF 0 1 = 8;  c : ∀ j < xCount, xF j 2 ≠ 8 ∧ start kCount j = 0
  simp [xv, xx, xA, a, b, c 0 p, vx, DD, S.ghost]

lemma pair_ok (H : pairOk i g u v = 0) : Yp S i = Gv S g ∧ g < 126 := by
  zeros [pairOk] at H
  --> H : (gN (bS (i / 128)) 0 = 0 ∧ mask i = xr (two u) (two v)) ∧ (if g = 125 then if u = 8 ∧ v ≠ 8 then 0 else 1 else if g < 125 ∧ u ≠ 8 ∧ v ≠ 8 ∧ gap (bS (i / 128)) u v 0 = g / 25 ∧ gap (bS (i / 128)) u v 1 = g / 5 % 5 ∧ gap (bS (i / 128)) u v 2 = g % 5 then 0 else 1) = 0
  simp only [Yp, XX, H.1, lin_xr, lin_two, DD, range_zero, image_empty, State.X]
  --> ⊢ State.x S ∅ (sv (vx (bS (i / 128)) u) + sv (vx (bS (i / 128)) v)) * WW (fun x => tt ↑x) ∅ = Gv S g ∧ g < 126
  rw [tendsto_nhds_unique (S.good.limW ∅) (tendsto_const_nhds.congr fun L => (div_self S.good.cw.pos.ne').symm), mul_one]
  --> ⊢ State.x S ∅ (sv (vx (bS (i / 128)) u) + sv (vx (bS (i / 128)) v)) = Gv S g ∧ g < 126
  replace H := H.2
  --> H : (if g = 125 then if u = 8 ∧ v ≠ 8 then 0 else 1 else if g < 125 ∧ u ≠ 8 ∧ v ≠ 8 ∧ gap (bS (i / 128)) u v 0 = g / 25 ∧ gap (bS (i / 128)) u v 1 = g / 5 % 5 ∧ gap (bS (i / 128)) u v 2 = g % 5 then 0 else 1) = 0
  by_cases k : g = 125 <;> zeros [k, if_true, if_false] at H
  --> k : g = 125;  H : u = 8 ∧ v ≠ 8
  · simp [vx, H, Gv, k, S.ghost]
  --> k : ¬g = 125
  --> H : g < 125 ∧ u ≠ 8 ∧ v ≠ 8 ∧ gap (bS (i / 128)) u v 0 = g / 25 ∧ gap (bS (i / 128)) u v 1 = g / 5 % 5 ∧ gap (bS (i / 128)) u v 2 = g % 5
  obtain ⟨a, b, c, H⟩ := H
  --> a : g < 125;  b : u ≠ 8;  c : v ≠ 8
  --> H : gap (bS (i / 128)) u v 0 = g / 25 ∧ gap (bS (i / 128)) u v 1 = g / 5 % 5 ∧ gap (bS (i / 128)) u v 2 = g % 5
  rw [vx, vx, if_neg b, if_neg c]
  --> ⊢ State.x S ∅ (sv (some (site (bS (i / 128)) u)) + sv (some (site (bS (i / 128)) v))) = Gv S g ∧ g < 126
  refine ⟨tendsto_nhds_unique (S.limG ..) ?_, by omega⟩
  --> ⊢ Tendsto (fun L => GG (fun x => tt ↑x) ((pr L) fun i_1 => |(site (bS (i / 128)) v - site (bS (i / 128)) u) i_1|)) UU (𝓝 (Gv S g))
  convert limGv S a with L j
  --> L : ℕ;  j : Fin 3  ⊢ |(site (bS (i / 128)) v - site (bS (i / 128)) u) j| = gsite g j
  unfold gap at H
  --> H : gX (bS (i / 128)) u 0 - gX (bS (i / 128)) v 0 + (gX (bS (i / 128)) v 0 - gX (bS (i / 128)) u 0) = g / 25 ∧ gX (bS (i / 128)) u 1 - gX (bS (i / 128)) v 1 + (gX (bS (i / 128)) v 1 - gX (bS (i / 128)) u 1) = g / 5 % 5 ∧ gX (bS (i / 128)) u 2 - gX (bS (i / 128)) v 2 + (gX (bS (i / 128)) v 2 - gX (bS (i / 128)) u 2) = g % 5
  rw [Int.abs_eq_natAbs]
  --> ⊢ ↑((site (bS (i / 128)) v - site (bS (i / 128)) u) j).natAbs = gsite g j
  fin_cases j <;> dsimp [site, gsite] <;> omega

theorem cCut_le (hm : cF c 0 < dCount) (d : isUp ≠ 0 → Decay (tt ·)) (X : In S x) (x0 : 0 < xCount) : cCut c x ≤ inputs S c (cF c 0) := by
  trans ∑ g ∈ range 126, cRes c g * Gv S g
  --> ⊢ cCut c x ≤ ∑ g ∈ range 126, cRes c g * Gv S g
  · rw [sum_range_succ, sum_range_succ', cCut, add_comm (cRes c 0)]
    --> ⊢ ∑ g ∈ range 124, min (cRes c (g + 1)) 0 + cRes c 0 + min (cRes c 125 * ↑(Numerics.box x 0 0)) (cRes c 125 * ↑(Numerics.box x 0 1)) / 8388608 ≤ ∑ k ∈ range 124, cRes c (k + 1) * Gv S (k + 1) + cRes c 0 * Gv S 0 + cRes c 125 * Gv S 125
    refine add_le_add_three (sum_le_sum fun g hg => ?_) (by simp [Gv, show gsite 0 = 0 by decide]) ?_
    --> g : ℕ;  hg : g ∈ range 124  ⊢ min (cRes c (g + 1)) 0 ≤ cRes c (g + 1) * Gv S (g + 1)
    · rw [Gv, if_neg (by grind)]
      --> ⊢ min (cRes c (g + 1)) 0 ≤ cRes c (g + 1) * State.x S ∅ (sv (some 0) + sv (some (gsite (g + 1))))
      refine le_trans ?_ (mul_le_max ⟨S.x0 .., S.x1 ?_⟩ _).1 <;> simp [sv_apply]
    --> ⊢ … ≤ cRes c 125 * Gv S 125
    have := (mul_le_max (X 0 x0) (cRes c 125)).1
    --> this : min (cRes c 125 * ↑(Numerics.box x 0 0)) (cRes c 125 * ↑(Numerics.box x 0 1)) ≤ cRes c 125 * xv S 0
    rw [xv_zero S h x0] at this
    --> this : min (cRes c 125 * ↑(Numerics.box x 0 0)) (cRes c 125 * ↑(Numerics.box x 0 1)) ≤ cRes c 125 * (8388608 * S.m)
    rw [Gv, if_pos rfl]; /-> ⊢ min (cRes c 125 * ↑(Numerics.box x 0 0)) (cRes c 125 * ↑(Numerics.box x 0 1)) / 8388608 ≤ cRes c 125 * S.m -/ linarith
  --> ⊢ ∑ g ∈ range 126, cRes c g * Gv S g ≤ inputs S c (cF c 0)
  have M := mode_ok h hm
  --> M : modeOk (cF c 0) = 0
  zeros [modeOk, inOk] at M
  obtain ⟨⟨⟨-, a⟩, b⟩, -⟩ := M
  --> b : ∀ i < dI (cF c 0) 1, pairOk (dB (48 * cF c 0) * 128 + inp (cF c 0) (dI (cF c 0) 0 * 2 + i) 0) (inp (cF c 0) (dI (cF c 0) 0 * 2 + i) 1) (inp (cF c 0) (dI (cF c 0) 0 * 2 + i) 2) (inp (cF c 0) (dI (cF c 0) 0 * 2 + i) 3) = 0
  --> a : ∀ i < dI (cF c 0) 0, linkOk (inp (cF c 0) (i * 2) 1) (dB (48 * cF c 0) * 128 + inp (cF c 0) (i * 2) 0) (dB (48 * cF c 0) * 128 + inp (cF c 0) (i * 2 + 1) 0) = 0
  simp only [cRes, sub_mul, sum_sub_distrib]
  --> ⊢ ∑ x ∈ range 126, (∑ q ∈ range (dI (cF c 0) 1), if inp (cF c 0) (dI (cF c 0) 0 * 2 + q) 1 = x then ↑(cIn c (dI (cF c 0) 0 * 2 + q)) - 68719476736 else 0) * Gv S x - ∑ x ∈ range 126, (if x < 125 then ∑ k ∈ range sNC, |cMu c k| * sCut k x else 0) * Gv S x ≤ inputs S c (cF c 0)
  refine (sub_le_self _ ?_).trans ?_
  --> ⊢ 0 ≤ ∑ x ∈ range 126, (if x < 125 then ∑ k ∈ range sNC, |cMu c k| * sCut k x else 0) * Gv S x
  · rw [sum_range_succ, if_neg (lt_irrefl _), zero_mul, add_zero, sum_congr rfl fun g hg => by rw [if_pos (mem_range.1 hg), sum_mul], sum_comm]
    --> ⊢ 0 ≤ ∑ y ∈ range sNC, ∑ x ∈ range 125, |cMu c y| * sCut y x * Gv S x
    simp only [mul_assoc, ← mul_sum]
    --> ⊢ 0 ≤ ∑ x ∈ range sNC, |cMu c x| * ∑ i ∈ range 125, sCut x i * Gv S i
    exact sum_nonneg fun k hk => mul_nonneg (abs_nonneg _) (ge_of_tendsto (tendsto_finset_sum _ fun g hg =>
      (limGv S (mem_range.1 hg)).const_mul _) (uu_le (cut_ok h d (mem_range.1 hk))))
  --> ⊢ … ≤ inputs S c (cF c 0)
  simp only [sum_mul]
  --> ⊢ ∑ x ∈ range 126, ∑ i ∈ range (dI (cF c 0) 1), (if inp (cF c 0) (dI (cF c 0) 0 * 2 + i) 1 = x then ↑(cIn c (dI (cF c 0) 0 * 2 + i)) - 68719476736 else 0) * Gv S x ≤ inputs S c (cF c 0)
  rw [sum_comm, inputs, sum_range_add _ (_ * 2), sum_range_mul]
  refine le_add_of_nonneg_of_le (sum_nonneg fun q hq => ?_) (sum_le_sum fun q hq => ?_) <;> rw [mem_range] at hq
  --> q : ℕ;  hq : q < dI (cF c 0) 0
  --> ⊢ 0 ≤ ∑ b ∈ range 2, (↑(cIn c (q * 2 + b)) - 68719476736) * Yp S (dB (48 * cF c 0) * 128 + inp (cF c 0) (q * 2 + b) 0)
  · have e := (same_ok S h (a q hq)).2
    --> e : XX S (bS ((dB (48 * cF c 0) * 128 + inp (cF c 0) (q * 2 + 1) 0) / 128)) (mask (dB (48 * cF c 0) * 128 + inp (cF c 0) (q * 2 + 1) 0)) = XX S (bS ((dB (48 * cF c 0) * 128 + inp (cF c 0) (q * 2) 0) / 128)) (mask (dB (48 * cF c 0) * 128 + inp (cF c 0) (q * 2) 0))
    rw [sum_range_succ, sum_range_one, add_zero, Yp, Yp, e, ← add_mul, cIn, cIn, show (q * 2 + 1) / 2 = q * 2 / 2 by omega]
    refine mul_nonneg ?_ (S.X0 ..)
    --> ⊢ 0 ≤ ↑(if q * 2 < dI (cF c 0) 0 * 2 then if q * 2 % 2 = 0 then cMult c (q * 2 / 2) else 137438953472 - cMult c (q * 2 / 2) else cMult c (q * 2 - dI (cF c 0) 0)) - 68719476736 + (↑(if q * 2 + 1 < dI (cF c 0) 0 * 2 then if (q * 2 + 1) % 2 = 0 then cMult c (q * 2 / 2) else 137438953472 - cMult c (q * 2 / 2) else cMult c (q * 2 + 1 - dI (cF c 0) 0)) - 68719476736)
    rw [sub_add_sub_comm, sub_nonneg]; norm_cast; /-> ⊢ 68719476736 + 68719476736 ≤ … + if q * 2 + 1 < dI (cF c 0) 0 * 2 then … else cMult c (q * 2 + 1 - dI (cF c 0) 0) -/ split_ifs <;> omega
  --> q : ℕ;  hq : q < dI (cF c 0) 1
  --> ⊢ ∑ x ∈ range 126, (if inp (cF c 0) (dI (cF c 0) 0 * 2 + q) 1 = x then ↑(cIn c (dI (cF c 0) 0 * 2 + q)) - 68719476736 else 0) * Gv S x ≤ (↑(cIn c (dI (cF c 0) 0 * 2 + q)) - 68719476736) * Yp S (dB (48 * cF c 0) * 128 + inp (cF c 0) (dI (cF c 0) 0 * 2 + q) 0)
  · simp only [ite_mul, zero_mul, sum_ite_eq, mem_range, pair_ok S h (b q hq), if_true, le_rfl]

lemma start_ok (m : S.m = if isUp = 0 then 1 else 0) (hj : j < xCount) (H : start x j = 0) : Numerics.box x j 0 ≤ xv S j ∧ xv S j ≤ Numerics.box x j 1 := by
  rw [start, Nat.add_eq_zero_iff, Nat.sub_eq_zero_iff_le, Nat.sub_eq_zero_iff_le] at H
  --> H : (Numerics.box x j 0 ≤ if j = 0 ∧ isUp = 0 then 8388608 else 0) ∧ 8388608 ≤ Numerics.box x j 1
  refine ⟨(Nat.cast_le.2 H.1).trans ?_, (Nat.cast_le.2 H.2).trans' (mul_le_of_le_one_right (by norm_num) ?_)⟩
  --> ⊢ ↑(if j = 0 ∧ isUp = 0 then 8388608 else 0) ≤ xv S j
  · split_ifs with k
    --> k : j = 0 ∧ isUp = 0  ⊢ ↑8388608 ≤ xv S j
    · simp [k, xv_zero S h (by omega), m]
    --> k : ¬(j = 0 ∧ isUp = 0)  ⊢ ↑0 ≤ xv S j
    · simp [xv0]
  --> ⊢ xx S (xF j 0) (xA j) ≤ 1
  have := (h.2.2.2.2.2.2.2.2.1.2.2 j hj).1
  --> this : xF j 2 ≠ 8
  by_cases k : xF j 1 = 8
  --> k : xF j 1 = 8
  · exact (S.mono (empty_subset _) _).trans (by simp [xA, vx, k, this, S.ghost, m, ite_le_one])
  --> k : ¬xF j 1 = 8
  · exact S.x1 (by simp [xA, vx, k, this, sv_apply])

lemma mono_ok {f} (H : monoOk j i f = 0) : xx S (xF j 0) (xA j) ≤ xx S (xF i 0) (xA i) := by
  zeros [monoOk] at H
  --> H : (mSup f = 0 ∧ mS f 0 = xF j 0 ∧ mS f 1 = gN (xF j 0) 0 ∧ mS f 2 = xF i 0) ∧ maps (xA j) f 0 (xA i) = 0
  have := S.mono (sup_ok h H.1.1) (cmov (fE f) (fA f) (chn (mS f 0) (xA j)))
  --> this : State.x S (image (emov (fE f) (fA f)) (DD (mS f 0) (mS f 1))) ((cmov (fE f) (fA f)) (chn (mS f 0) (xA j))) ≤ State.x S (DD (mS f 2) (gN (mS f 2) 0)) ((cmov (fE f) (fA f)) (chn (mS f 0) (xA j)))
  rw [S.x_mov, maps_ok H.2] at this
  --> this : State.x S (DD (mS f 0) (mS f 1)) (chn (mS f 0) (xA j)) ≤ State.x S (DD (mS f 2) (gN (mS f 2) 0)) (chn (mS f 2) (xA i))
  simpa only [H.1.2, xx] using this

lemma mirror_ok {f a k} (H : mirrorOk j i f a u v g k = 0) : xx S (xF j 0) (xA j) ≤ xx S (xF i 0) (xA i) := by
  zeros [mirrorOk] at H
  --> H : ((((iso f (xF j 0) (gN (xF j 0) 0) (xF j 0) = 0 ∧ mV f v = 0) ∧ ∀ i < 3, if i = a then mE f i = 1 else mE f i = 0 ∧ mA f i = 64) ∧ a < 3 ∧ u ≠ 8 ∧ v ≠ 8 ∧ 2 * gX (xF j 0) u a + 64 ≤ mA f a ∧ 2 * gX (xF j 0) v a + 64 ≤ mA f a) ∧ same g (xF j 0) (xr (two u) (two (mP f v))) (xF j 0) (xA j) = 0) ∧ same k (xF j 0) (xr (two u) (two v)) (xF i 0) (xA i) = 0
  obtain ⟨⟨⟨⟨⟨I, V⟩, E⟩, ha, hu, hv, p, q⟩, G⟩, K⟩ := H
  --> K : same k (xF j 0) (xr (two u) (two v)) (xF i 0) (xA i) = 0
  --> G : same g (xF j 0) (xr (two u) (two (mP f v))) (xF j 0) (xA j) = 0
  --> E : ∀ i < 3, if i = a then mE f i = 1 else mE f i = 0 ∧ mA f i = 64
  --> I : iso f (xF j 0) (gN (xF j 0) 0) (xF j 0) = 0;  V : mV f v = 0;  ha : a < 3;  hu : u ≠ 8
  --> hv : v ≠ 8;  p : 2 * gX (xF j 0) u a + 64 ≤ mA f a;  q : 2 * gX (xF j 0) v a + 64 ≤ mA f a
  obtain ⟨I, s0, s2⟩ := iso_ok h I
  --> I : image (emov (fE f) (fA f)) (DD (xF j 0) (gN (xF j 0) 0)) = DD (xF j 0) (gN (xF j 0) 0)
  --> s0 : mS f 0 = xF j 0;  s2 : mS f 2 = xF j 0
  replace V := vd_ok V
  --> V : Option.map (⇑(mov (fE f) (fA f))) (vx (mS f 0) v) = vx (mS f 2) (mP f v)
  have e : fE f = (fun i => decide (i = ⟨a, ha⟩)) ∧ fA f = Pi.single (⟨a, ha⟩ : Fin 3) (mA f a - 64 : ℤ) := by
    simp only [funext_iff, ← forall_and, Pi.single_apply, Fin.ext_iff]
    --> ⊢ ∀ (x : Fin 3), fE f x = decide (↑x = a) ∧ fA f x = if ↑x = a then ↑(mA f a) - 64 else 0
    intro i; have := E i i.2; clear * - this; /-> i : Fin 3;  this : if ↑i = a then mE f ↑i = 1 else mE f ↑i = 0 ∧ mA f ↑i = 64  ⊢ fE f i = decide (↑i = a) ∧ fA f i = if ↑i = a then ↑(mA f a) - 64 else 0 -/ grind
  rw [e.1, e.2] at I V
  --> I : image (emov (fun i => decide (i = ⟨a, ha⟩)) (Pi.single ⟨a, ha⟩ (↑(mA f a) - 64))) (DD (xF j 0) (gN (xF j 0) 0)) = DD (xF j 0) (gN (xF j 0) 0)
  --> V : Option.map (⇑(mov (fun i => decide (i = ⟨a, ha⟩)) (Pi.single ⟨a, ha⟩ (↑(mA f a) - 64)))) (vx (mS f 0) v) = vx (mS f 2) (mP f v)
  rw [s0, s2] at V
  --> V : Option.map … (vx (xF j 0) v) = vx (xF j 0) (mP f v)
  simp only [(same_ok S h G).1, (same_ok S h K).1]
  --> ⊢ xx S (xF j 0) (xr (two u) (two (mP f v))) ≤ xx S (xF j 0) (xr (two u) (two v))
  simp only [xx, lin_xr, lin_two, ← V]
  --> ⊢ State.x S (DD (xF j 0) (gN (xF j 0) 0)) (sv (vx (xF j 0) u) + sv (Option.map (⇑(mov (fun i => decide (i = ⟨a, ha⟩)) (Pi.single ⟨a, ha⟩ (↑(mA f a) - 64)))) (vx (xF j 0) v))) ≤ State.x S (DD (xF j 0) (gN (xF j 0) 0)) (sv (vx (xF j 0) u) + sv (vx (xF j 0) v))
  simp only [vx, hu, hv, if_false]
  --> ⊢ State.x S (DD (xF j 0) (gN (xF j 0) 0)) (sv (some (site (xF j 0) u)) + sv (Option.map … (some (site (xF j 0) v)))) ≤ State.x S (DD (xF j 0) (gN (xF j 0) 0)) (sv (some (site (xF j 0) u)) + sv (some (site (xF j 0) v)))
  exact S.mms _ _ I (by dsimp [site]; omega) (by dsimp [site]; /-> ⊢ 2 * ↑(gX (xF j 0) v a) ≤ ↑(mA f a) - 64 -/ omega)

theorem no_state (d : isUp ≠ 0 → Decay (tt ·)) (m : S.m = if isUp = 0 then 1 else 0) : False := by
  suffices ∀ x < kCount + 1, ∀ T, ¬In T x from this _ (lt_add_one _) S fun j hj => start_ok S h m hj (h.2.2.2.2.2.2.2.2.1.2.2 j hj).2
  --> ⊢ ∀ x < kCount + 1, ∀ (T : St), ¬In T x
  intro x
  --> x : ℕ  ⊢ x < kCount + 1 → ∀ (T : St), ¬In T x
  induction x using Nat.strong_induction_on with | _ x ih =>
  --> ih : ∀ m < x, m < kCount + 1 → ∀ (T : St), ¬In T m
  intro hx T X
  --> hx : x < kCount + 1;  T : St;  X : In T x  ⊢ False
  replace ih {y : ℕ} (k : y < x) := ih y k (k.trans hx)
  --> ih : ∀ {y : ℕ}, y < x → ∀ (T : St), ¬In T y
  obtain ⟨hj, H⟩ := h.2.2.2.2.2.2.2.1 x hx
  --> hj : kF x 1 < xCount
  --> H : (if kF x 0 = 0 then leafOk x (kF x 2) else if kF x 0 = 1 then splitOk x (kF x 1) (kF x 2) (kF x 3) else if kF x 0 = 2 then scaleOk x (kF x 1) (kF x 2) else if kF x 0 = 3 then resetOk x (kF x 2) else orderOk x (kF x 1) (kF x 2)) = 0
  generalize kF x 1 = j at hj H
  --> j : ℕ;  hj : j < xCount
  --> H : (if kF x 0 = 0 then leafOk x (kF x 2) else if kF x 0 = 1 then splitOk x j (kF x 2) (kF x 3) else if kF x 0 = 2 then scaleOk x j (kF x 2) else if kF x 0 = 3 then resetOk x (kF x 2) else orderOk x j (kF x 2)) = 0
  generalize kF x 2 = y at H
  --> y : ℕ
  --> H : (if kF x 0 = 0 then leafOk x y else if kF x 0 = 1 then splitOk x j y (kF x 3) else if kF x 0 = 2 then scaleOk x j y else if kF x 0 = 3 then resetOk x y else orderOk x j y) = 0
  have J := X j hj
  --> J : ↑(Numerics.box x j 0) ≤ xv T j ∧ xv T j ≤ ↑(Numerics.box x j 1)
  have c {a b : ℕ} (k : a ≤ b) : (a : ℝ) ≤ b := Nat.cast_le.2 k
  split_ifs at H
  --> h✝ : kF x 0 = 0;  H : leafOk x y = 0
  · zeros [leafOk] at H
    --> H : cF y 0 < dCount ∧ 0 ≤ cCut y x ∧ cert y x < 0
    exact (H.2.1.trans (cCut_le T h H.1 d X (by omega))).not_gt (cert_ok T h H.1 X H.2.2)
  --> h✝¹ : ¬kF x 0 = 0;  h✝ : kF x 0 = 1;  H : splitOk x j y (kF x 3) = 0
  · have {y s : ℕ} (H : inside x y j s = 0) (p : s = 0 → Numerics.box y j 0 ≤ xv T j) (q : s = 1 → xv T j ≤ Numerics.box y j 1) : False := by
      zeros [inside, ← or_iff_not_imp_left] at H
      --> H : (∀ i < xCount, ∀ i_1 < 2, i = j ∧ i_1 = s ∨ (if i_1 = 0 then Numerics.box y i 0 - Numerics.box x i 0 else Numerics.box x i 1 - Numerics.box y i 1) = 0) ∧ y < x
      exact ih H.2 T fun i hi => ⟨(H.1 i hi 0 two_pos).elim (fun k => k.1 ▸ p k.2.symm) fun k => (c (Nat.le_of_sub_eq_zero k)).trans (X i hi).1,
        (H.1 i hi 1 one_lt_two).elim (fun k => k.1 ▸ q k.2.symm) fun k => (X i hi).2.trans (c (Nat.le_of_sub_eq_zero k))⟩
    zeros [splitOk] at H
    --> H : (inside x y j 1 = 0 ∧ inside x (kF x 3) j 0 = 0) ∧ Numerics.box (kF x 3) j 0 ≤ Numerics.box y j 1
    exact this H.1.1 nofun fun _ => not_lt.1 fun k => this H.1.2 (fun _ => (c H.2).trans k.le) nofun
  --> h✝² : ¬kF x 0 = 0;  h✝¹ : ¬kF x 0 = 1;  h✝ : kF x 0 = 2;  H : scaleOk x j y = 0
  · zeros [scaleOk] at H
    --> H : (y < x ∧ odd j = 1 ∧ 0 < Numerics.box x j 0) ∧ ∀ i < xCount, (if i = j then Numerics.box y j 0 - Numerics.box y j 1 else if odd i = 0 then Numerics.box y i 0 - Numerics.box x i 0 + (Numerics.box x i 1 - Numerics.box y i 1) else Numerics.box y i 0 * Numerics.box x j 1 - Numerics.box y j 0 * Numerics.box x i 0 + (Numerics.box y j 0 * Numerics.box x i 1 - Numerics.box y i 1 * Numerics.box x j 0)) = 0
    obtain ⟨⟨l, o, p⟩, H⟩ := H
    --> H : ∀ i < xCount, (if i = j then Numerics.box y j 0 - Numerics.box y j 1 else if odd i = 0 then Numerics.box y i 0 - Numerics.box x i 0 + (Numerics.box x i 1 - Numerics.box y i 1) else Numerics.box y i 0 * Numerics.box x j 1 - Numerics.box y j 0 * Numerics.box x i 0 + (Numerics.box y j 0 * Numerics.box x i 1 - Numerics.box y i 1 * Numerics.box x j 0)) = 0
    --> l : y < x;  o : odd j = 1;  p : 0 < Numerics.box x j 0
    replace p := (Nat.cast_pos.2 p).trans_le J.1
    --> p : 0 < xv T j
    have q : 0 ≤ Numerics.box y j 0 / xv T j := by positivity
    refine ih l (T.scale q) fun i hi => ?_
    --> i : ℕ;  hi : i < xCount
    --> ⊢ ↑(Numerics.box y i 0) ≤ xv (State.scale T q) i ∧ xv (State.scale T q) i ≤ ↑(Numerics.box y i 1)
    rw [xv, xx, T.x_scale, mul_left_comm, ← xx, ← xv]
    --> ⊢ ↑(Numerics.box y i 0) ≤ (if (chn (xF i 0) (xA i)) none = 0 then 1 else ↑(Numerics.box y j 0) / xv T j) * xv T i ∧ (if (chn (xF i 0) (xA i)) none = 0 then 1 else ↑(Numerics.box y j 0) / xv T j) * xv T i ≤ ↑(Numerics.box y i 1)
    simp only [odd_iff]
    --> ⊢ ↑(Numerics.box y i 0) ≤ (if odd i = 0 then 1 else ↑(Numerics.box y j 0) / xv T j) * xv T i ∧ (if odd i = 0 then 1 else ↑(Numerics.box y j 0) / xv T j) * xv T i ≤ ↑(Numerics.box y i 1)
    specialize H i hi
    --> H : (if i = j then Numerics.box y j 0 - Numerics.box y j 1 else if odd i = 0 then Numerics.box y i 0 - Numerics.box x i 0 + (Numerics.box x i 1 - Numerics.box y i 1) else Numerics.box y i 0 * Numerics.box x j 1 - Numerics.box y j 0 * Numerics.box x i 0 + (Numerics.box y j 0 * Numerics.box x i 1 - Numerics.box y i 1 * Numerics.box x j 0)) = 0
    specialize X i hi
    --> X : ↑(Numerics.box x i 0) ≤ xv T i ∧ xv T i ≤ ↑(Numerics.box x i 1)
    split_ifs at H with a b <;> zeros [] at H <;> rify at H
    --> a : i = j;  H : ↑(Numerics.box y j 0) ≤ ↑(Numerics.box y j 1)
    · simpa [a, o, p.ne'] using H
    --> a : ¬i = j;  b : odd i = 0
    --> H : ↑(Numerics.box y i 0) ≤ ↑(Numerics.box x i 0) ∧ ↑(Numerics.box x i 1) ≤ ↑(Numerics.box y i 1)
    · rw [if_pos b]; /-> ⊢ ↑(Numerics.box y i 0) ≤ 1 * xv T i ∧ 1 * xv T i ≤ ↑(Numerics.box y i 1) -/ constructor <;> linarith
    --> a : ¬i = j;  b : ¬odd i = 0
    --> H : ↑(Numerics.box y i 0) * ↑(Numerics.box x j 1) ≤ ↑(Numerics.box y j 0) * ↑(Numerics.box x i 0) ∧ ↑(Numerics.box y j 0) * ↑(Numerics.box x i 1) ≤ ↑(Numerics.box y i 1) * ↑(Numerics.box x j 0)
    rw [if_neg b, div_mul_eq_mul_div, le_div_iff₀ p, div_le_iff₀ p]
    --> ⊢ ↑(Numerics.box y i 0) * xv T j ≤ ↑(Numerics.box y j 0) * xv T i ∧ ↑(Numerics.box y j 0) * xv T i ≤ ↑(Numerics.box y i 1) * xv T j
    exact ⟨by grw [J.2, H.1, X.1], by grw [X.2, H.2, J.1]⟩
  --> h✝³ : ¬kF x 0 = 0;  h✝² : ¬kF x 0 = 1;  h✝¹ : ¬kF x 0 = 2;  h✝ : kF x 0 = 3;  H : resetOk x y = 0
  · zeros [resetOk] at H
    --> H : y < x ∧ ∀ i < xCount, (if odd i = 0 then Numerics.box y i 0 - Numerics.box x i 0 + (Numerics.box x i 1 - Numerics.box y i 1) else start y i) = 0
    refine ih H.1 S fun i hi => ?_
    --> i : ℕ;  hi : i < xCount  ⊢ ↑(Numerics.box y i 0) ≤ xv S i ∧ xv S i ≤ ↑(Numerics.box y i 1)
    replace H := H.2 i hi
    --> H : (if odd i = 0 then Numerics.box y i 0 - Numerics.box x i 0 + (Numerics.box x i 1 - Numerics.box y i 1) else start y i) = 0
    split_ifs at H with k
    --> k : odd i = 0
    --> H : Numerics.box y i 0 - Numerics.box x i 0 + (Numerics.box x i 1 - Numerics.box y i 1) = 0
    · zeros [] at H
      --> H : Numerics.box y i 0 ≤ Numerics.box x i 0 ∧ Numerics.box x i 1 ≤ Numerics.box y i 1
      rw [show xv S i = xv T i from congrArg (8388608 * limUnder UU ·) (funext fun L => (S.xl_even (odd_iff.2 k) 0).trans (T.xl_even (odd_iff.2 k) 0).symm)]
      --> ⊢ ↑(Numerics.box y i 0) ≤ xv T i ∧ xv T i ≤ ↑(Numerics.box y i 1)
      exact ⟨(c H.1).trans (X i hi).1, (X i hi).2.trans (c H.2)⟩
    --> k : ¬odd i = 0;  H : start y i = 0
    exact start_ok S h m hi H
  --> h✝³ : ¬kF x 0 = 0;  h✝² : ¬kF x 0 = 1;  h✝¹ : ¬kF x 0 = 2;  h✝ : ¬kF x 0 = 3;  H : orderOk x j y = 0
  zeros [orderOk] at H
  --> H : (y < xCount ∧ Numerics.box x y 1 < Numerics.box x j 0) ∧ (if kF x 0 = 4 then monoOk j y (kF x 3) else mirrorOk j y (kF x 3) (kF x 4) (kF x 5) (kF x 6) (kF x 7) (kF x 8)) = 0
  obtain ⟨⟨hi, p⟩, H⟩ := H
  --> H : (if kF x 0 = 4 then monoOk j y (kF x 3) else mirrorOk j y (kF x 3) (kF x 4) (kF x 5) (kF x 6) (kF x 7) (kF x 8)) = 0
  --> hi : y < xCount;  p : Numerics.box x y 1 < Numerics.box x j 0
  refine ((X y hi).2.trans_lt ((Nat.cast_lt.2 p).trans_le J.1)).not_ge (mul_le_mul_of_nonneg_left ?_ (by norm_num))
  --> ⊢ xx T (xF j 0) (xA j) ≤ xx T (xF y 0) (xA y)
  split_ifs at H
  --> h✝ : kF x 0 = 4;  H : monoOk j y (kF x 3) = 0
  exacts [mono_ok T h H, mirror_ok T h H]

omit h in
lemma th_expo (i : Fin 3) : th (beta / 10000000) i = (expo i - 1) / (expo i + 1) := by
  rw [th, expo, show Problem.coupling i = 1 - (i : ℕ) / 4 by fin_cases i <;> norm_num [Problem.coupling]]

theorem upper_main (u : isUp = 1) {b} (e : b = (beta / 10000000 : ℝ)) : Upper b := by
  subst e
  --> ⊢ Upper (↑beta / 10000000)
  refine upper_of (by positivity) (by_contra fun k => ?_)
  --> k : ¬Problem.Ordered (↑beta / 10000000)  ⊢ False
  refine no_state ⟨(nice h).good, 0, 0, fun _ => le_rfl, tendsto_const_nhds, fun _ => zero_mul _⟩ h
    (fun _ _ => decay (by positivity) (nice h).good (fun i => ?_) k) (by simp [u])
  --> x✝¹ : isUp ≠ 0;  i : Fin 3  ⊢ tt ↑i ≤ th (↑beta / 10000000) i
  simpa [u, th_expo] using h.2.2.2.2.2.2.2.2.2.1 i i.2

theorem lower_main (u : isUp = 0) {b} (e : b = (beta / 10000000 : ℝ) ∧ b ≤ 1) : Lower b := by
  have g := (nice h).good
  --> g : Good fun x => tt ↑x
  have p (L) : 0 < chi (tt ·) L := sum_pos' (fun _ _ => (g.ferro _).ex0 _) ⟨0, by simp [g.G00]⟩
  refine lower_of e.2 g (fun i => ?_) fun k =>
    no_state ⟨g, _, 1, fun L => inv_nonneg.2 (p L).le, k.inv_tendsto_atTop, fun L => inv_mul_cancel₀ (p L).ne'⟩ h (absurd u) (by simp [u])
  --> i : Fin 3  ⊢ th b i ≤ tt ↑i
  simpa [u, e.1, th_expo] using h.2.2.2.2.2.2.2.2.2.1 i i.2

end
end Is

end

theorem main : Facts → Lower (0.2970533) :=
  fun h => have e := h.2.2.2.2.2.2.2.2.2.2.1; Is.lower_main h e.1 (by rw [e.2]; /-> ⊢ 0.2970533 = ↑2970533 / 10000000 ∧ 0.2970533 ≤ 1 -/ norm_num)
```

## Numerical facts for the upper bound

These assertions were checked in ball arithmetic. The proof assumes them, as the proposition `Facts` about exact real numbers, with their definitions in the namespace `Numerics`. A body of `...` stands for an array in the certificate.

```python
# Left out here: 1263 repetitive lines, which define isUp, tNum, tt, sN, sM, sNC, sC, sW, sRho, sPt, sF, sMs and more.

assert isUp() == 1 and beta() == 3041468
```

The certificate's arrays, by value or by size: tNum = [316864328, 240769682, 162040359]; nD: 151393; dN: 49; mS: 1165 × 3; mE: 1165 × 3; mA: 1165 × 3; mP: 1165 × 48; vF: 103000 × 8; gX: 300 × 48 × 3; gE: 300 × 72 × 3; gN: 300 × 2; gZ: 300; gTop: 300; gNext: 300; gMap: 300 × 2; gMove: 300; gMode: 300; xF: 171 × 3; dS = [2, 24, 43, 64, 125, 184, 247, 299]; dVar: 8 × 64; dMap = [16, 83, 157, 247, 456, 686, 894, 1124]; dI: 8 × 4; iF: 2871 × 4; iInv: 133504; cShift: 2871; bS: 426408; dB: 385; dAb = [512, 12544, 23552, 34432, 623360, 1170048, 1752320, 53472512]; bD: 426408; bPiv: 426408; bPar: 426408; rCnt: 151393; rV: 701295; rOwner: 701295; rY: 701295; rFl: 701295; cTheta: 1163163; cRow: 3044380; cCode: 5 × 243856; box: 2866 × 171 × 2; kF: 2087 × 9; cF: 779 × 8; isUp = 1; beta = 3041468; kCount = 2086; gCount = 300; mCount = 1165; dCount = 8; vCount = 103000; xCount = 171; sNC = 255; vFw: 136192; vBw: 136192; lCount = 22; lN: 22 × 3; lT: 22 × 16 × 4; wT: 903; wP: 903 × 10; sN = 16; sM = 500000; sC: 5 × 5; sW: 17; sRho: 16 × 2; sPt: 1365; sF: 255 × 2 × 16 × 16 × 16; sMs: 255 × 3 × 16 × 16; sR: 255 × 5 × 5 × 5; sRb: 255; cMu: 779 × 255.

## Proof for the upper bound

What is the same as in the lower bound's proof, or nearly so, is left out.

```lean
-- Left out here: 365 repetitive declarations (F2, sg, f2, …, lower_main).

theorem main : Facts → Upper (0.3041468) :=
  fun h => have e := h.2.2.2.2.2.2.2.2.2.2.1; Is.upper_main h e.1 (by rw [e.2]; /-> ⊢ 0.3041468 = ↑3041468 / 10000000 -/ norm_num)
```
